# Effect of the nuclear size in C₂H₇NO: bounds proved in Lean

## Problem

I want rigorous lower and upper bounds on the rise in the ground-state energy of the molecule C₂H₇NO (SMILES COCN) when its oxygen nucleus at (-0.901, 0.94, 0) is a uniformly charged ball of radius 0.0000571 bohr instead of a point, in hartree. The Hamiltonian is the nonrelativistic Coulomb one, with fixed nuclei. The Lean file below gives their positions in bohr. No other nucleus changes from a point. Each energy is the infimum over states of every spin.

## Result

The exact value is between 0.0 and 0.00001696446.

## The claim in Lean 4

```lean
import Mathlib

open MeasureTheory

abbrev Space := EuclideanSpace ℝ (Fin 3)

/-- `N` quantum particles: their masses, their potential energy, and a condition on their wave function. -/
structure Particles (N : ℕ) where
  mass : Fin N → ℝ
  potential : (Fin N → Space) → ℝ
  Allowed : ((Fin N → Space) → ℝ) → Prop

def Particles.IsState {N : ℕ} (S : Particles N) (ψ : (Fin N → Space) → ℝ) : Prop :=
  ContDiff ℝ (⊤ : ℕ∞) ψ ∧ HasCompactSupport ψ ∧ S.Allowed ψ ∧ ∫ x, ψ x ^ 2 = 1

noncomputable def kinetic {N : ℕ} (mass : Fin N → ℝ) (ψ : (Fin N → Space) → ℝ)
    (x : Fin N → Space) : ℝ :=
  ∑ i, ∑ k, fderiv ℝ ψ x (Pi.single i (EuclideanSpace.single k 1)) ^ 2 / (2 * mass i)

noncomputable def Particles.energy {N : ℕ} (S : Particles N) (ψ : (Fin N → Space) → ℝ) : ℝ :=
  ∫ x, (kinetic S.mass ψ x + S.potential x * ψ x ^ 2)

noncomputable def Particles.groundEnergy {N : ℕ} (S : Particles N) : ℝ :=
  sInf (S.energy '' {ψ | S.IsState ψ})

/-- The Pauli principle for electrons, of which the first `up` have spin up and the rest spin down. -/
def Pauli {N : ℕ} (up : ℕ) (ψ : (Fin N → Space) → ℝ) : Prop :=
  ∀ i j : Fin N, i ≠ j → (i.val < up ↔ j.val < up) → ∀ x, ψ (x ∘ Equiv.swap i j) = -ψ x

/-- The Coulomb energy of electrons at `x`, among nuclei given as (charge, position). -/
noncomputable def coulomb {N : ℕ} (nuclei : List (ℝ × Space)) (x : Fin N → Space) : ℝ :=
  ∑ i, ((∑ j ∈ Finset.Iio i, 1 / ‖x i - x j‖) - (nuclei.map fun n => n.1 / ‖x i - n.2‖).sum)

/-- The Coulomb repulsion of the nuclei, with each pair counted once. -/
noncomputable def nuclearRepulsion : List (ℝ × Space) → ℝ
  | [] => 0
  | n :: rest => (rest.map fun m => n.1 * m.1 / ‖n.2 - m.2‖).sum + nuclearRepulsion rest

/-- `N` electrons, `up` of them with spin up, among fixed nuclei. -/
noncomputable def molecule (N up : ℕ) (nuclei : List (ℝ × Space)) : Particles N where
  mass _ := 1
  potential x := coulomb nuclei x + nuclearRepulsion nuclei
  Allowed := Pauli up

/-- The same particles, with a further condition on their wave function. -/
def Particles.restrict {N : ℕ} (S : Particles N) (P : ((Fin N → Space) → ℝ) → Prop) : Particles N :=
  { S with Allowed := fun ψ => S.Allowed ψ ∧ P ψ }

/-- The same particles, with `V` added to their potential energy. -/
def Particles.perturb {N : ℕ} (S : Particles N) (V : (Fin N → Space) → ℝ) : Particles N :=
  { S with potential := fun x => S.potential x + V x }

/-- The energy levels, by the min-max principle. They are counted from 0, with multiplicity. -/
noncomputable def Particles.level {N : ℕ} (S : Particles N) (k : ℕ) : ℝ :=
  sInf {E | ∃ ψ : Fin (k + 1) → (Fin N → Space) → ℝ, ∀ c : Fin (k + 1) → ℝ, ∑ a, c a ^ 2 = 1 →
    S.IsState (∑ a, c a • ψ a) ∧ S.energy (∑ a, c a • ψ a) ≤ E}

noncomputable def mean {N : ℕ} (f ψ : (Fin N → Space) → ℝ) : ℝ :=
  ∫ x, f x * ψ x ^ 2

/-- The value of `A` in the ground state, or its least value if there are several: the lower limit of
`A ψ` as the energy of `ψ` tends to the lowest. -/
noncomputable def Particles.groundValue {N : ℕ} (S : Particles N) (A : ((Fin N → Space) → ℝ) → ℝ) : ℝ :=
  sSup {a | ∃ ε > 0, ∀ ψ, S.IsState ψ → S.energy ψ ≤ S.groundEnergy + ε → a ≤ A ψ}

/-- The change in the energy of electrons at `x` when a point charge `Z` at `p` is spread evenly over a
ball of radius `a`. -/
noncomputable def spreadCharge {N : ℕ} (Z : ℝ) (p : Space) (a : ℝ) (x : Fin N → Space) : ℝ :=
  ∑ i, if ‖x i - p‖ < a then Z / ‖x i - p‖ - Z * (3 * a ^ 2 - ‖x i - p‖ ^ 2) / (2 * a ^ 3) else 0

noncomputable def nuclei : List (ℝ × Space) :=
  [(6, !₂[-3.357, -0.052, 0]), (8, !₂[-0.901, 0.94, 0]), (6, !₂[1.013, -0.947, 0]),
   (7, !₂[3.473, 0.157, 0]), (1, !₂[-3.697, -1.213, 1.684]), (1, !₂[-3.697, -1.213, -1.684]),
   (1, !₂[-4.641, 1.554, 0]), (1, !₂[0.808, -2.147, -1.69]), (1, !₂[0.808, -2.147, 1.69]),
   (1, !₂[3.689, 1.27, 1.546]), (1, !₂[3.689, 1.27, -1.546])]

noncomputable def quantity : ℝ :=
  ((molecule 34 17 nuclei).perturb (spreadCharge 8 !₂[-0.901, 0.94, 0] 0.0000571)).groundEnergy
    - (molecule 34 17 nuclei).groundEnergy

def Claim (bound : ℝ) : Prop :=
  bound ≤ quantity
```

## Numerical facts

These assertions were checked in ball arithmetic. The proof assumes them, as the proposition `Facts` about exact real numbers, with their definitions in the namespace `Numerics`. A body of `...` stands for an array in the certificate.

```python
def Zc(k: Nat) -> Real:
    return 6.0 if k == 0 else 6.0 if k == 1 else 7.0 if k == 2 else 1.0 if k == 3 else 1.0 if k == 4 else 1.0 if k == 5 else 1.0 if k == 6 else 1.0 if k == 7 else 1.0 if k == 8 else 1.0 if k == 9 else 8.0
def nx(k: Nat) -> Real:
    return -3.357 if k == 0 else 1.013 if k == 1 else 3.473 if k == 2 else -3.697 if k == 3 else -3.697 if k == 4 else -4.641 if k == 5 else 0.808 if k == 6 else 0.808 if k == 7 else 3.689 if k == 8 else 3.689 if k == 9 else -0.901
def ny(k: Nat) -> Real:
    return -0.052 if k == 0 else -0.947 if k == 1 else 0.157 if k == 2 else -1.213 if k == 3 else -1.213 if k == 4 else 1.554 if k == 5 else -2.147 if k == 6 else -2.147 if k == 7 else 1.27 if k == 8 else 1.27 if k == 9 else 0.94
def nz(k: Nat) -> Real:
    return 0.0 if k == 0 else 0.0 if k == 1 else 0.0 if k == 2 else 1.684 if k == 3 else -1.684 if k == 4 else 0.0 if k == 5 else -1.69 if k == 6 else 1.69 if k == 7 else 1.546 if k == 8 else -1.546 if k == 9 else 0.0

def rg(i: Nat) -> Real: ...
def kn(k: Nat) -> Real: ...
def co(c: Nat, k: Nat) -> Real: ...
def f0(j: Nat, k: Nat) -> Real: ...
def f1(j: Nat, k: Nat) -> Real: ...
def tv(k: Nat) -> Real: ...
def lm(j: Nat) -> Real: ...
def qd(j: Nat) -> Real: ...
def phi(j: Nat, k: Nat) -> Real: ...
def ric(i: Nat, k: Nat) -> Real: ...
def par(k: Nat) -> Real: ...
def nc() -> Nat: ...
def nk() -> Nat: ...
def rel(k: Nat, m: Nat) -> Real:
    return nx(k) - nx(10) if m == 0 else ny(k) - ny(10) if m == 1 else nz(k) - nz(10)
def rho(k: Nat) -> Real:
    return rel(k, 0)**2 + rel(k, 1)**2 + rel(k, 2)**2
def ml(n: Nat, a: Real, b: Real, y: Real) -> Real:
    return min(a**n * y, b**n * y)
def mh(n: Nat, a: Real, b: Real, y: Real) -> Real:
    return max(a**n * y, b**n * y)
def spl(c: Nat, n: Nat, q: Real) -> Real:
    return sum(co(c, k) * max(kn(k) - q, 0)**(n + 1) for k in range(nk()))
def rad(c: Nat, n: Nat, a: Real, b: Real) -> Real:
    return sum(abs(co(c, k)) * (max(kn(k) - a, 0) - max(kn(k) - b, 0)) for k in range(nk())) if n == 0 else (real(n) + 1) * (abs(spl(c, n - 1, (a + b) / 2)) + rad(c, n - 1, a, b)) * ((b - a) / 2)
def sl(c: Nat, n: Nat, a: Real, b: Real) -> Real:
    return spl(c, n, (a**2 + b**2) / 2) - rad(c, n, a**2, b**2) - 0.000000001
def sh(c: Nat, n: Nat, a: Real, b: Real) -> Real:
    return spl(c, n, (a**2 + b**2) / 2) + rad(c, n, a**2, b**2) + 0.000000001
def cg(j: Nat) -> Real:
    return rg(40 * j)
@table(2, nc())
def cl(c: Nat, j: Nat) -> Real:
    return sl(c, 2, cg(j), cg(j + 1))
@table(2, nc())
def ch(c: Nat, j: Nat) -> Real:
    return sh(c, 2, cg(j), cg(j + 1))
assert rg(0) == 0 and rg(40 * nc()) == 5 and rg(1) < 0.0000000002 and all(rg(i) < rg(i + 1) for i in range(40 * nc())) and all(kn(k) <= 6.3 for k in range(nk()))
assert all(lm(j) <= 0 and lm(j) <= lm(j + 1) and lm(j) <= -3 * sh(0, 1, cg(j), cg(j + 1)) and 0 <= cl(1, j) + 0.0001 and (6.3 <= cg(j)**2 or max(abs(cl(0, j)), abs(ch(0, j))) * cg(j + 1) <= (cl(1, j) + 0.0002) * (5 - cg(j + 1))) for j in range(nc()))
@table(10, 4)
def rt(k: Nat, m: Nat) -> Real:
    return rho(k) if m == 3 else rel(k, m)
def nb(A: Real, B: Real, a: Real, b: Real) -> Real:
    return mh(1, a, b, A) + mh(3, a, b, B)
def nterm(j: Nat, k: Nat, w: Real, e: Real) -> Real:
    return Zc(k) * nb(ch(1, j) + ch(0, j) / 2, (mh(2, cg(j), cg(j + 1), ch(0, j)) - cl(0, j) * rt(k, 3)) / 2, 1 / sqrt(cg(j + 1)**2 + rt(k, 3) - 2 * (w - e)), 1 / sqrt(max(cg(j)**2 + rt(k, 3) - 2 * (w + e), 0.0001)))
def nleaf(j: Nat, x: Real, y: Real, z: Real, e: Real) -> Nat:
    return 0 if (abs(x) + e)**2 + (abs(y) + e)**2 + (abs(z) + e)**2 < cg(j)**2 or cg(j + 1)**2 < max(abs(x) - e, 0)**2 + max(abs(y) - e, 0)**2 + max(abs(z) - e, 0)**2 or sum(nterm(j, k, x * rt(k, 0) + y * rt(k, 1) + z * rt(k, 2), e * (abs(rt(k, 0)) + abs(rt(k, 1)) + abs(rt(k, 2)))) for k in range(10)) <= qd(j) else 1
def nbad(n: Nat, j: Nat, x: Real, y: Real, z: Real, e: Real) -> Nat:
    return 1 if n == 0 else 0 if nleaf(j, x, y, z, e) == 0 else sum(nbad(n - 1, j, x - e / 2 + real(a) * e, y - e / 2 + real(b) * e, z - e / 2 + real(c) * e, e / 2) for a in range(2) for b in range(2) for c in range(2))
def vo(j: Nat) -> Real:
    return 0 if 6.3 <= cg(j)**2 else qd(j)
assert all(7 <= rho(k) and 0 <= Zc(k) for k in range(10)) and all(6.3 <= cg(j)**2 or (cg(j + 1) <= 2.6 and nbad(18, j, 0, 0, 0, 2.6) == 0) for j in range(nc()))
def need(al: Real, m: Real, w: Real, l: Real, h: Real, a: Real, b: Real) -> Real:
    return mh(1, a, b, m + max((l - b**2) * w, (h - a**2) * w) / 2) - al
def pleaf(x: Real, u: Real, v: Real, e: Real, z: Real, a: Real) -> Nat:
    return 0 if x <= u or (x <= 0 and x * a**2 <= v and (x - e / 2) * a**2 <= z) else 1
def pbad(n: Nat, al: Real, m: Real, w: Real, l: Real, h: Real, u: Real, v: Real, e: Real, z: Real, a: Real, b: Real) -> Nat:
    return 1 if n == 0 else 0 if pleaf(need(al, m, w, l, h, a, b), u, v, e, z, a) == 0 else pbad(n - 1, al, m, w, l, h, u, v, e, z, a, (a + b) / 2) + pbad(n - 1, al, m, w, l, h, u, v, e, z, (a + b) / 2, b)
assert all(pbad(18, cl(1, i) + cl(1, j) + 0.0002 + (cl(0, i) + cl(0, j)) / 2, sum(f0(i, k) * f0(j, k) for k in range(12)), sum(f1(i, k) * f1(j, k) for k in range(12)), cg(i)**2 + cg(j)**2, cg(i + 1)**2 + cg(j + 1)**2, lm(j) * (cg(i + 1) + cg(j + 1))**2 / 2, (cl(0, i) - cl(0, j)) * (cg(i + 1)**2 - cg(j)**2) / 2 - 0.000000000001, ch(0, j) - cl(0, j), (cl(0, i) - ch(0, j)) * (cg(i + 1)**2 - cg(j)**2) / 2, max(0, cg(i) - cg(j + 1)), cg(i + 1) + cg(j + 1)) == 0 for i in range(nc()) for j in range(i + 1))
@table(nc())
def scr(j: Nat) -> Real:
    return sum(tv(k) * f0(j, k) - f0(j, k)**2 / 2 - f1(j, k)**2 * cg(j + 1)**2 / 2 for k in range(12))
@table(40 * nc())
def Tl(i: Nat) -> Real:
    return sl(0, 2, rg(i), rg(i + 1)) + sl(1, 2, rg(i), rg(i + 1)) / 2 + 0.000025
@table(40 * nc())
def Al(i: Nat) -> Real:
    return Tl(i) - 6 * mh(2, rg(i), rg(i + 1), sh(0, 1, rg(i), rg(i + 1)))
@table(40 * nc())
def Hl(i: Nat) -> Real:
    return -15 * sh(0, 1, rg(i), rg(i + 1)) + 12 * ml(2, rg(i), rg(i + 1), sl(0, 0, rg(i), rg(i + 1))) - 3 * sh(1, 1, rg(i), rg(i + 1))
@table(40 * nc())
def Hh(i: Nat) -> Real:
    return -15 * sl(0, 1, rg(i), rg(i + 1)) + 12 * mh(2, rg(i), rg(i + 1), sh(0, 0, rg(i), rg(i + 1))) - 3 * sl(1, 1, rg(i), rg(i + 1))
def dv(r: Real) -> Real:
    return 8 - 12 * min(r / 0.0000571, 1) + 4 * min(r / 0.0000571, 1)**3
@table(40 * nc())
def Vl(i: Nat) -> Real:
    return -8 * (sh(0, 2, rg(i), rg(i + 1)) + sh(1, 2, rg(i), rg(i + 1)) + 0.0001) + ml(1, rg(i), rg(i + 1), scr(i // 40) + par(0) - vo(i // 40)) - par(1) * dv(rg(i))
def cb(i: Nat) -> Real:
    return (mh(3, rg(i), rg(i + 1), Hh(i)) + ml(3, rg(i), rg(i + 1), Hl(i))) / 2
def eb(i: Nat) -> Real:
    return (mh(3, rg(i), rg(i + 1), Hh(i)) - ml(3, rg(i), rg(i + 1), Hl(i))) / 2
def tau(i: Nat) -> Real:
    return min(10 * rg(i), 0.1)
def ca(i: Nat) -> Real:
    return ml(2, rg(i), rg(i + 1), Al(i)) - eb(i) * tau(i) / 2
def cv(i: Nat) -> Real:
    return ml(1, rg(i), rg(i + 1), Vl(i)) - eb(i) / tau(i) / 2
def PP(c: Nat, i: Nat, a: Nat, b: Nat) -> Real:
    return ric(i, (a * (a + 1) // 2 + b if b <= a else b * (b + 1) // 2 + a)) if c == 0 else (ric(i, 15) if a == 0 else -rg(i) / 10) if a == b else 0
def ph(c: Nat, i: Nat, k: Nat) -> Real:
    return phi(i // 40, k) if c == 0 and 0 < i else 0
def rmat(c: Nat, i: Nat, e: Nat, a: Nat, b: Nat) -> Real:
    return (ca(i) if b == 5 else (cb(i) if b == 0 else 0) - PP(c, e, 0, b) - PP(c, e, b, 0)) if a == 5 else 0 if b == 5 else ((cv(i) + 2 * real(c) * Tl(i) if b == 0 else 0) - sum(ph(c, i, k) * (PP(c, e, k + 1, b) + PP(c, e, b, k + 1)) for k in range(4)) if a == 0 else 0) - (PP(c, i + 1, a, b) - PP(c, i, a, b)) / (rg(i + 1) - rg(i))
assert all(0 <= Tl(i) for i in range(40 * nc()))
assert 1000 <= Al(0) and -1000000000000 <= Vl(0) and -1000000000000 <= ml(1, rg(0), rg(1), Hl(0)) and mh(1, rg(0), rg(1), Hh(0)) <= 1000000000000
assert all(PP(c, 1, 0, 0) <= -1000000000000 * rg(1)**2 and psd(5, lambda a, b: PP(c, 40 * nc(), a, b) + (1.0 if a == b and 0 < a else 0)) and all(i == 0 or (psd(6, lambda a, b: rmat(c, i, i, a, b)) and psd(6, lambda a, b: rmat(c, i, i + 1, a, b))) for i in range(40 * nc())) for c in range(2))
def nrm(k: Nat) -> Real:
    return sum((0 if i == 0 else ph(0, i, k)**2 / rg(i)**2) * (rg(i + 1) - rg(i)) for i in range(40 * nc()))
assert 0 < par(1) and show((34 * (par(0) + 0.0676) + sum(tv(k)**2 / 2 for k in range(12)) + 2 * sum(nrm(k) for k in range(4))) / par(1)) < 0.00001696446
assert all(sum(abs(co(c, k)) for k in range(nk())) <= real(10)**60 for c in range(2))
assert 1 <= par(0) and all(0 < nrm(k) for k in range(4))
```

The certificate's arrays, by value or by size: rg: 132001; kn: 349; co: 2 × 349; f0: 3300 × 12; f1: 3300 × 12; tv: 12; lm: 3301; qd: 3300; phi: 3300 × 4; ric: 132001 × 16; par = [2.3657424589701077, 191310295.33095533]; nc = 3300; nk = 349.

The calls to `show` printed:

```text
[1.696443949014341741782483e-5 +/- 1.53e-32]
```

## Proof

Comments that start with `-->` or `/->` are Lean's own output: what is new in the first goal and its hypotheses before the next tactic, apart from very long entries. In them, … is a subterm that hasn't changed since that goal or hypothesis was last shown.

```lean
noncomputable section
open MeasureTheory Real Set Filter Topology
lemma inn {α} [MeasurableSpace α] {μ : Measure α} {f : α → ℝ} (h : ∀ x, 0 ≤ f x) : 0 ≤ ∫ x, f x ∂μ := integral_nonneg h
class Nice {α} [TopologicalSpace α] [MeasurableSpace α] (μ : Measure α) : Prop extends IsFiniteMeasure μ where
  cpt : ∃ K, IsCompact K ∧ ∀ᵐ x ∂μ, x ∈ K
section
variable {α : Type} [TopologicalSpace α] [MeasurableSpace α] [OpensMeasurableSpace α] {μ : Measure α} [Nice μ]
lemma nmul {a f : α → ℝ} (ha : Integrable a μ) (hf : Continuous f) : Integrable (fun x => a x * f x) μ := by
  obtain ⟨K, hK, h⟩ := Nice.cpt (μ := μ)
  --> K : Set α;  hK : IsCompact K;  h : ∀ᵐ (x : α) ∂μ, x ∈ K
  obtain ⟨C, hC⟩ := hK.exists_bound_of_continuousOn hf.continuousOn
  --> C : ℝ;  hC : ∀ x ∈ K, ‖f x‖ ≤ C
  exact ha.mul_bdd hf.aestronglyMeasurable (h.mono hC)
lemma nint {f : α → ℝ} (hf : Continuous f) : Integrable f μ := by
  simpa using nmul (integrable_const (μ := μ) (1:ℝ)) hf
lemma nder {f g : ℝ × α → ℝ} (hf : Continuous f) (hg : Continuous g)
    (h : ∀ r x, HasDerivAt (fun r => f (r, x)) (g (r, x)) r) (r : ℝ) :
    HasDerivAt (fun r => ∫ x, f (r, x) ∂μ) (∫ x, g (r, x) ∂μ) r := by
  obtain ⟨K, hK, h'⟩ := Nice.cpt (μ := μ)
  --> K : Set α;  hK : IsCompact K;  h' : ∀ᵐ (x : α) ∂μ, x ∈ K
  obtain ⟨C, hC⟩ := ((isCompact_closedBall r 1).prod hK).exists_bound_of_continuousOn hg.continuousOn
  --> C : ℝ;  hC : ∀ x ∈ Metric.closedBall r 1 ×ˢ K, ‖g x‖ ≤ C
  exact (hasDerivAt_integral_of_dominated_loc_of_deriv_le (F := fun r x => f (r,x)) (F' := fun r x => g (r,x)) (bound := fun _ => C) (Metric.closedBall_mem_nhds r one_pos)
    (.of_forall fun r => (nint (by fun_prop)).1) (nint (by fun_prop)) (nint (by fun_prop)).1
    (h'.mono fun x hx s hs => hC _ ⟨hs, hx⟩) (integrable_const _) (.of_forall fun x s _ => h s x)).2
end
instance (a b : ℝ) : Nice (volume.restrict (Ioc a b)) :=
  { cpt := ⟨Icc a b, isCompact_Icc, (ae_restrict_mem measurableSet_Ioc).mono fun _ h => Ioc_subset_Icc_self h⟩ }
instance {α β : Type} [TopologicalSpace α] [MeasurableSpace α] [TopologicalSpace β] [MeasurableSpace β] (μ : Measure α) (ν : Measure β) [Nice μ] [Nice ν] : Nice (μ.prod ν) :=
  { cpt := by
      obtain ⟨K, hK, h⟩ := Nice.cpt (μ := μ)
      obtain ⟨L, hL, h'⟩ := Nice.cpt (μ := ν)
      exact ⟨_, hK.prod hL, (Measure.quasiMeasurePreserving_fst.ae h).and (Measure.quasiMeasurePreserving_snd.ae h')⟩ }
macro "nlin" loc:(Lean.Parser.Tactic.location)? : tactic => `(tactic| simp (disch := exact nint (by fun_prop)) only [integral_add, integral_sub, integral_const_mul] $(loc)?)
abbrev mF : Measure ℝ := volume.restrict (Ioc (-π) π)
def mT : Measure ℝ := (volume.restrict (Ioc 0 π)).withDensity fun t => .ofReal (sin t)
instance : Nice mT :=
  { toIsFiniteMeasure := isFiniteMeasure_withDensity_ofReal (nint continuous_sin).2
    cpt := by
      --> ⊢ ∃ K, IsCompact K ∧ ∀ᵐ (x : ℝ) ∂mT, x ∈ K
      obtain ⟨K, hK, h⟩ := Nice.cpt (μ := volume.restrict (Ioc 0 π))
      --> K : Set ℝ;  hK : IsCompact K;  h : ∀ᵐ (x : ℝ) ∂volume.restrict (Ioc 0 π), x ∈ K
      exact ⟨K, hK, (withDensity_absolutelyContinuous _ _).ae_le h⟩ }
def mS := mT.prod mF
instance : Nice mS := by unfold mS; /-> ⊢ Nice (mT.prod mF) -/ infer_instance
lemma mT_int (f : ℝ → ℝ) : ∫ t, f t ∂mT = ∫ t in 0..π, sin t * f t := by
  rw [mT, integral_withDensity_eq_integral_toReal_smul (by fun_prop) (by simp), intervalIntegral.integral_of_le pi_pos.le]
  --> ⊢ ∫ (x : ℝ) in Ioc 0 π, (ENNReal.ofReal (sin x)).toReal • f x ∂volume = ∫ (x : ℝ) in Ioc 0 π, sin x * f x ∂volume
  refine setIntegral_congr_fun measurableSet_Ioc fun t h => ?_
  --> t : ℝ;  h : t ∈ Ioc 0 π  ⊢ (ENNReal.ofReal (sin t)).toReal • f t = sin t * f t
  simp [sin_nonneg_of_nonneg_of_le_pi h.1.le h.2]
lemma mF_c (c : ℝ) : ∫ _, c ∂mF = 2*π*c := by
  rw [← intervalIntegral.integral_of_le (by linarith [pi_pos])]; /-> ⊢ ∫ (x : ℝ) in -π..π, c = 2 * π * c -/ simp [two_mul]
lemma mS_c (c : ℝ) : ∫ _, c ∂mS = 4*π*c := by
  rw [mS, integral_prod _ (integrable_const _), mT_int, mF_c]; simp; /-> ⊢ (1 + 1) * (2 * π * c) = 4 * π * c -/ ring
lemma jens {f : ℝ → ℝ} (hf : Continuous f) : (∫ x, f x ∂mF)^2 ≤ 2*π*∫ x, f x^2 ∂mF := by
  obtain ⟨m, hm⟩ : ∃ m, ∫ x, f x ∂mF = m := ⟨_, rfl⟩
  have : 0 ≤ ∫ x, (4*π^2*f x^2 - 4*π*m*f x + m^2) ∂mF := integral_nonneg fun x => by
    --> x : ℝ  ⊢ 0 x ≤ 4 * π ^ 2 * f x ^ 2 - 4 * π * m * f x + m ^ 2
    simp only [Pi.zero_apply]; /-> ⊢ 0 ≤ 4 * π ^ 2 * f x ^ 2 - 4 * π * m * f x + m ^ 2 -/ nlinarith [sq_nonneg (2*π*f x-m)]
  nlin at this
  --> this : 0 ≤ 4 * π ^ 2 * ∫ (a : ℝ), f a ^ 2 ∂mF - 4 * π * m * ∫ (a : ℝ), f a ∂mF + ∫ (a : ℝ), m ^ 2 ∂mF
  rw [mF_c] at this; rw [hm] at *; /-> hm : m = m;  this : 0 ≤ 4 * π ^ 2 * ∫ (a : ℝ), f a ^ 2 ∂mF - 4 * π * m * m + 2 * π * m ^ 2  ⊢ m ^ 2 ≤ 2 * π * ∫ (x : ℝ), f x ^ 2 ∂mF -/ nlinarith [pi_pos]
lemma wirt {f g : ℝ → ℝ} (hf : Continuous f) (hg : Continuous g) (h : ∀ x, HasDerivAt f (g x) x) (hp : f π = f (-π)) :
    2*π*∫ x, f x^2 ∂mF - (∫ x, f x ∂mF)^2 ≤ 2*π*∫ x, g x^2 ∂mF := by
  have l : -π < π := by linarith [pi_pos]
  have P (f : ℝ → ℝ) (hf : Continuous f) := hasSum_sq_fourierCoeffOn (f := fun x => (f x : ℂ)) l
    ((memLp_two_iff_integrable_sq_norm (by fun_prop)).2 (nint (by fun_prop)))
  --> P : ∀ (f : ℝ → ℝ), Continuous f → HasSum (fun i => ‖fourierCoeffOn l (fun x => ↑(f x)) i‖ ^ 2) ((π - -π)⁻¹ • ∫ (x : ℝ) in -π..π, ‖↑(f x)‖ ^ 2)
  have := hasSum_le (fun n => ?_) (P f hf) ((P g hg).add (hasSum_ite_eq (0:ℤ) (‖fourierCoeffOn l (fun x => (f x : ℂ)) 0‖^2)))
  --> this : (π - -π)⁻¹ • ∫ (x : ℝ) in -π..π, ‖↑(f x)‖ ^ 2 ≤ ((π - -π)⁻¹ • ∫ (x : ℝ) in -π..π, ‖↑(g x)‖ ^ 2) + ‖fourierCoeffOn l (fun x => ↑(f x)) 0‖ ^ 2
  · rw [fourierCoeffOn_eq_integral] at this
    --> this : … ≤ … + ‖(1 / (π - -π)) • ∫ (x : ℝ) in -π..π, (fourier (-0)) ↑x • ↑(f x)‖ ^ 2
    simp only [neg_zero, fourier_zero, one_smul, intervalIntegral.integral_ofReal, norm_smul, Complex.norm_real, norm_eq_abs, mul_pow, sq_abs] at this
    --> this : (π - -π)⁻¹ • ∫ (x : ℝ) in -π..π, f x ^ 2 ≤ ((π - -π)⁻¹ • ∫ (x : ℝ) in -π..π, g x ^ 2) + (1 / (π - -π)) ^ 2 * (∫ (x : ℝ) in -π..π, f x) ^ 2
    simp only [intervalIntegral.integral_of_le l.le, smul_eq_mul, show π - -π = 2*π by ring] at this
    --> this : (2 * π)⁻¹ * ∫ (x : ℝ) in Ioc (-π) π, f x ^ 2 ∂volume ≤ (2 * π)⁻¹ * ∫ (x : ℝ) in Ioc (-π) π, g x ^ 2 ∂volume + (1 / (2 * π)) ^ 2 * (∫ (x : ℝ) in Ioc (-π) π, f x ∂volume) ^ 2
    field_simp at this
    --> this : 2 * π * … ≤ 2 * π * … + …
    linarith
  --> n : ℤ
  --> ⊢ ‖fourierCoeffOn l (fun x => ↑(f x)) n‖ ^ 2 ≤ ‖fourierCoeffOn l (fun x => ↑(g x)) n‖ ^ 2 + if n = 0 then ‖fourierCoeffOn l (fun x => ↑(f x)) 0‖ ^ 2 else 0
  by_cases hn : n = 0
  --> hn : n = 0
  · simp [hn]
  --> hn : ¬n = 0
  rw [if_neg hn, add_zero, fourierCoeffOn_of_hasDerivAt l hn (fun x _ => (h x).ofReal_comp) (Continuous.intervalIntegrable (by fun_prop) _ _)]
  --> ⊢ ‖1 / (-2 * ↑π * Complex.I * ↑n) * ((fourier (-n)) ↑(-π) * (↑(f π) - ↑(f (-π))) - (↑π - ↑(-π)) * …)‖ ^ 2 ≤ ‖fourierCoeffOn l (fun x => ↑(g x)) n‖ ^ 2
  gcongr 1
  --> ⊢ ‖1 / (-2 * ↑π * Complex.I * ↑n) * ((fourier (-n)) ↑(-π) * (↑(f π) - ↑(f (-π))) - (↑π - ↑(-π)) * fourierCoeffOn l (fun x => ↑(g x)) n)‖ ≤ ‖fourierCoeffOn l (fun x => ↑(g x)) n‖
  have : (1:ℝ) ≤ |(n:ℝ)| := by exact_mod_cast Int.one_le_abs hn
  simp [hp, ← two_mul, abs_of_pos pi_pos]
  --> ⊢ |↑n|⁻¹ * (π⁻¹ * 2⁻¹) * (2 * π * …) ≤ ‖fourierCoeffOn l (fun x => ↑(g x)) n‖
  field_simp
  --> ⊢ ‖fourierCoeffOn l (fun x => ↑(g x)) n‖ ≤ |↑n| * ‖fourierCoeffOn l (fun x => ↑(g x)) n‖
  nlinarith [norm_nonneg (fourierCoeffOn l (fun x => (g x : ℂ)) n)]
lemma ftc {g φ : ℝ → ℝ} {a b : ℝ} (l : a ≤ b) (c : ContinuousOn g (Icc a b)) (i : Continuous φ)
    (h : ∀ x ∈ Ioo a b, ∃ d, HasDerivAt g d x ∧ d ≤ φ x) : g b - g a ≤ ∫ x in a..b, φ x := by
  choose! d h1 h2 using h
  exact intervalIntegral.sub_le_integral_of_hasDeriv_right_of_le l c (fun x hx => (h1 x hx).hasDerivWithinAt) i.integrableOn_Icc h2
lemma legen {m d : ℝ → ℝ} (hd : Continuous d) (h : ∀ x, HasDerivAt m (d x) x) (h0 : m (π/2) = 0) :
    0 ≤ ∫ t, (d t^2 - 2*m t^2) ∂mT := by
  have hm : Continuous m := continuous_iff_continuousAt.2 fun x => (h x).continuousAt
  have p := pi_pos
  --> p : 0 < π
  have cz (x) (hx : x ∈ Icc 0 π) (n : x ≠ π/2) : cos x ≠ 0 := fun e => n (injOn_cos hx ⟨by linarith, by linarith⟩ (by simpa))
  let H := fun t => -(sin t^2*m t^2/cos t)
  have c : ContinuousOn H (Icc 0 π) := fun x hx => ContinuousAt.continuousWithinAt <| by
    --> x : ℝ;  hx : x ∈ Icc 0 π  ⊢ ContinuousAt H x
    by_cases e : x = π/2
    --> e : x = π / 2
    · subst e
      --> hx : π / 2 ∈ Icc 0 π  ⊢ ContinuousAt H (π / 2)
      have : H = fun t => -(sin t^2*m t*(dslope m (π/2) t / dslope cos (π/2) t)) := by
        ext t
        --> t : ℝ  ⊢ H t = -(sin t ^ 2 * m t * (dslope m (π / 2) t / dslope cos (π / 2) t))
        by_cases e : t = π/2
        --> e : t = π / 2
        · simp [H, e, h0]
        --> e : ¬t = π / 2
        simp only [H, dslope_of_ne _ e, slope_def_field, h0, cos_pi_div_two, sub_zero]
        --> ⊢ -(sin t ^ 2 * m t ^ 2 / cos t) = -(sin t ^ 2 * m t * (m t / (t - π / 2) / (cos t / (t - π / 2))))
        rw [div_div_div_cancel_right₀ (sub_ne_zero.2 e)]; /-> ⊢ -(sin t ^ 2 * m t ^ 2 / cos t) = -(sin t ^ 2 * m t * (m t / cos t)) -/ ring
      rw [this]
      --> ⊢ ContinuousAt (fun t => -(sin t ^ 2 * m t * (dslope m (π / 2) t / dslope cos (π / 2) t))) (π / 2)
      exact (ContinuousAt.mul (by fun_prop) ((continuousAt_dslope_same.2 (h _).differentiableAt).div (continuousAt_dslope_same.2 differentiableAt_cos) (by simp))).neg
    --> e : ¬x = π / 2
    · have := cz x hx e
      --> this : cos x ≠ 0
      fun_prop (disch := assumption)
  have k (a b) (l : a ≤ b) (ha : 0 ≤ a) (hb : b ≤ π) (n : π/2 ∉ Ioo a b) : H b - H a ≤ ∫ t in a..b, sin t*(d t^2 - 2*m t^2) := by
    refine ftc l (c.mono (Icc_subset_Icc ha hb)) (by fun_prop) fun x hx => ?_
    --> x : ℝ;  hx : x ∈ Ioo a b  ⊢ ∃ d_1, HasDerivAt H d_1 x ∧ d_1 ≤ sin x * (d x ^ 2 - 2 * m x ^ 2)
    have i : x ∈ Icc 0 π := ⟨ha.trans hx.1.le, hx.2.le.trans hb⟩
    have z := cz x i (fun e => n (e ▸ hx))
    --> z : cos x ≠ 0
    refine ⟨_, ((((hasDerivAt_sin x).fun_pow 2).fun_mul ((h x).fun_pow 2)).fun_div (hasDerivAt_cos x) z).fun_neg, ?_⟩
    --> ⊢ -(((↑2 * sin x ^ (2 - 1) * cos x * m x ^ 2 + sin x ^ 2 * (↑2 * m x ^ (2 - 1) * d x)) * cos x - sin x ^ 2 * m x ^ 2 * -sin x) / cos x ^ 2) ≤ sin x * (d x ^ 2 - 2 * m x ^ 2)
    rw [← sub_nonneg]
    --> ⊢ 0 ≤ sin x * (d x ^ 2 - 2 * m x ^ 2) - …
    refine (mul_nonneg (sin_nonneg_of_mem_Icc i) (sq_nonneg (d x + sin x*m x/cos x))).trans_eq ?_
    --> ⊢ sin x * (d x + sin x * m x / cos x) ^ 2 = …
    norm_num; field_simp; /-> ⊢ sin x * (d x * cos x + sin x * m x) ^ 2 = sin x * (cos x ^ 2 * (d x ^ 2 - m x ^ 2 * 2) + m x * (cos x * 2 * (m x * cos x + sin x * d x) + sin x ^ 2 * m x)) -/ ring
  rw [mT_int, ← intervalIntegral.integral_add_adjacent_intervals (b := π/2) (Continuous.intervalIntegrable (by fun_prop) _ _) (Continuous.intervalIntegrable (by fun_prop) _ _)]
  --> ⊢ 0 ≤ (∫ (x : ℝ) in 0..π / 2, sin x * (d x ^ 2 - 2 * m x ^ 2)) + ∫ (x : ℝ) in π / 2..π, sin x * (d x ^ 2 - 2 * m x ^ 2)
  have := add_le_add (k 0 (π/2) (by linarith) le_rfl (by linarith) (by simp)) (k (π/2) π (by linarith) (by linarith) le_rfl (by simp))
  --> this : H (π / 2) - H 0 + (H π - H (π / 2)) ≤ (∫ (t : ℝ) in 0..π / 2, sin t * (d t ^ 2 - 2 * m t ^ 2)) + ∫ (t : ℝ) in π / 2..π, sin t * (d t ^ 2 - 2 * m t ^ 2)
  simpa [H] using this
lemma poinc {f d g : ℝ × ℝ → ℝ} (hf : Continuous f) (hd : Continuous d) (hg : Continuous g)
    (h1 : ∀ t x, HasDerivAt (fun t => f (t,x)) (d (t,x)) t) (h2 : ∀ t x, HasDerivAt (fun x => f (t,x)) (sin t * g (t,x)) x)
    (hp : ∀ t, f (t,π) = f (t,-π)) (h0 : ∫ w, f w ∂mS = 0) : 2*∫ w, f w^2 ∂mS ≤ ∫ w, (d w^2 + g w^2) ∂mS := by
  have C (f : ℝ × ℝ → ℝ) (hf : Continuous f) : ∃ a : ℝ → ℝ, Continuous a ∧ (∀ t, ∫ x, f (t,x) ∂mF = a t) ∧ ∫ w, f w ∂mS = ∫ t, a t ∂mT := by
    refine ⟨_, ?_, fun _ => rfl, integral_prod _ (nint hf)⟩
    --> ⊢ Continuous fun x => ∫ (x_1 : ℝ), f (x, x_1) ∂mF
    simp only [mF, ← integral_Icc_eq_integral_Ioc]
    --> ⊢ Continuous fun x => ∫ (x_1 : ℝ) in Icc (-π) π, f (x, x_1) ∂volume
    exact continuous_parametric_integral_of_continuous (f := fun t x => f (t,x)) hf isCompact_Icc
  obtain ⟨m, cm, em, im⟩ := C f hf
  --> m : ℝ → ℝ;  cm : Continuous m;  em : ∀ (t : ℝ), ∫ (x : ℝ), f (t, x) ∂mF = m t
  --> im : ∫ (w : ℝ × ℝ), f w ∂mS = ∫ (t : ℝ), m t ∂mT
  obtain ⟨n, cn, en, -⟩ := C d hd
  --> n : ℝ → ℝ;  cn : Continuous n;  en : ∀ (t : ℝ), ∫ (x : ℝ), d (t, x) ∂mF = n t
  obtain ⟨a, ca, ea, ia⟩ := C (fun w => f w^2) (by fun_prop)
  --> a : ℝ → ℝ;  ca : Continuous a;  ea : ∀ (t : ℝ), ∫ (x : ℝ), f (t, x) ^ 2 ∂mF = a t
  --> ia : ∫ (w : ℝ × ℝ), f w ^ 2 ∂mS = ∫ (t : ℝ), a t ∂mT
  obtain ⟨b, cb, eb, -⟩ := C (fun w => 2*f w*d w) (by fun_prop)
  --> b : ℝ → ℝ;  cb : Continuous b;  eb : ∀ (t : ℝ), ∫ (x : ℝ), 2 * f (t, x) * d (t, x) ∂mF = b t
  obtain ⟨c, cc, ec, ic⟩ := C (fun w => d w^2) (by fun_prop)
  --> c : ℝ → ℝ;  cc : Continuous c;  ec : ∀ (t : ℝ), ∫ (x : ℝ), d (t, x) ^ 2 ∂mF = c t
  --> ic : ∫ (w : ℝ × ℝ), d w ^ 2 ∂mS = ∫ (t : ℝ), c t ∂mT
  obtain ⟨e, ce, ee, ie⟩ := C (fun w => g w^2) (by fun_prop)
  --> e : ℝ → ℝ;  ce : Continuous e;  ee : ∀ (t : ℝ), ∫ (x : ℝ), g (t, x) ^ 2 ∂mF = e t
  --> ie : ∫ (w : ℝ × ℝ), g w ^ 2 ∂mS = ∫ (t : ℝ), e t ∂mT
  have dm := nder (μ := mF) hf hd h1
  --> dm : ∀ (r : ℝ), HasDerivAt (fun r => ∫ (x : ℝ), f (r, x) ∂mF) (∫ (x : ℝ), d (r, x) ∂mF) r
  have da := nder (μ := mF) (f := fun w => f w^2) (g := fun w => 2*f w*d w) (by fun_prop) (by fun_prop) (fun t x => by simpa using (h1 t x).fun_pow 2)
  --> da : ∀ (r : ℝ), HasDerivAt (fun r => ∫ (x : ℝ), f (r, x) ^ 2 ∂mF) (∫ (x : ℝ), 2 * f (r, x) * d (r, x) ∂mF) r
  have W (t) := wirt (by fun_prop) (by fun_prop) (h2 t) (hp t)
  --> W : ∀ (t : ℝ), 2 * π * ∫ (x : ℝ), f (t, x) ^ 2 ∂mF - (∫ (x : ℝ), f (t, x) ∂mF) ^ 2 ≤ 2 * π * ∫ (x : ℝ), (sin t * g (t, x)) ^ 2 ∂mF
  simp only [em, en, ea, eb, mul_pow, integral_const_mul, ee] at dm da W
  --> dm : ∀ (r : ℝ), HasDerivAt (fun r => m r) (n r) r;  da : ∀ (r : ℝ), HasDerivAt (fun r => a r) (b r) r
  --> W : ∀ (t : ℝ), 2 * π * a t - m t ^ 2 ≤ 2 * π * (sin t ^ 2 * e t)
  have L := legen cn (fun t => (dm t).sub_const (m (π/2))) (by simp)
  --> L : 0 ≤ ∫ (t : ℝ), n t ^ 2 - 2 * (m t - m (π / 2)) ^ 2 ∂mT
  have F := ftc (g := fun t => cos t*(2*π*a t - m t^2)) (φ := fun t => sin t*((2*π*(c t+e t-2*a t) + 4*m (π/2)*m t) - (n t^2-2*(m t-m (π/2))^2))) pi_pos.le (by fun_prop) (by fun_prop) fun t ht => by
    --> t : ℝ;  ht : t ∈ Ioo 0 π
    --> ⊢ ∃ d, HasDerivAt (fun t => cos t * (2 * π * a t - m t ^ 2)) d t ∧ d ≤ sin t * (2 * π * (c t + e t - 2 * a t) + 4 * m (π / 2) * m t - (n t ^ 2 - 2 * (m t - m (π / 2)) ^ 2))
    refine ⟨_, (hasDerivAt_cos t).fun_mul (((da t).const_mul _).fun_sub ((dm t).fun_pow 2)), ?_⟩
    --> ⊢ -sin t * (2 * π * a t - m t ^ 2) + cos t * (2 * π * b t - ↑2 * m t ^ (2 - 1) * n t) ≤ …
    have J := jens (f := fun x => sin t*d (t,x) - cos t*f (t,x)) (by fun_prop)
    --> J : (∫ (x : ℝ), sin t * d (t, x) - cos t * f (t, x) ∂mF) ^ 2 ≤ 2 * π * ∫ (x : ℝ), (sin t * d (t, x) - cos t * f (t, x)) ^ 2 ∂mF
    simp only [show ∀ x, (sin t*d (t,x) - cos t*f (t,x))^2 = sin t^2*d (t,x)^2 - sin t*cos t*(2*f (t,x)*d (t,x)) + cos t^2*f (t,x)^2 from fun x => by ring] at J
    --> J : … ≤ 2 * π * ∫ (x : ℝ), sin t ^ 2 * d (t, x) ^ 2 - sin t * cos t * (2 * f (t, x) * d (t, x)) + cos t ^ 2 * f (t, x) ^ 2 ∂mF
    nlin at J
    --> J : (sin t * ∫ (a : ℝ), d (t, a) ∂mF - cos t * ∫ (a : ℝ), f (t, a) ∂mF) ^ 2 ≤ 2 * π * (sin t ^ 2 * ∫ (a : ℝ), d (t, a) ^ 2 ∂mF - sin t * cos t * ∫ (a : ℝ), 2 * f (t, a) * d (t, a) ∂mF + cos t ^ 2 * ∫ (a : ℝ), f (t, a) ^ 2 ∂mF)
    simp only [em, en, ea, eb, ec] at J
    --> J : (sin t * n t - cos t * m t) ^ 2 ≤ 2 * π * (sin t ^ 2 * c t - sin t * cos t * b t + cos t ^ 2 * a t)
    apply le_of_mul_le_mul_left _ (sin_pos_of_mem_Ioo ht)
    --> ⊢ sin t * (-sin t * (2 * π * a t - m t ^ 2) + …) ≤ sin t * (sin t * …)
    simp only [Nat.cast_ofNat, Nat.reduceSub]
    --> ⊢ sin t * (-sin t * (2 * π * a t - m t ^ 2) + cos t * (2 * π * b t - 2 * m t ^ 1 * n t)) ≤ …
    linear_combination J + W t + 2*sq_nonneg (sin t*m (π/2)) + (2*π*a t-m t^2)*sin_sq_add_cos_sq t
  --> F : cos π * (2 * π * a π - m π ^ 2) - cos 0 * (2 * π * a 0 - m 0 ^ 2) ≤ ∫ (x : ℝ) in 0..π, sin x * (2 * π * (c x + e x - 2 * a x) + 4 * m (π / 2) * m x - (n x ^ 2 - 2 * (m x - m (π / 2)) ^ 2))
  rw [← mT_int, integral_sub (nint (by fun_prop)) (nint (by fun_prop))] at F
  --> F : … ≤ ∫ (a_1 : ℝ), 2 * π * (c a_1 + e a_1 - 2 * a a_1) + 4 * m (π / 2) * m a_1 ∂mT - ∫ (a : ℝ), n a ^ 2 - 2 * (m a - m (π / 2)) ^ 2 ∂mT
  have F := F.trans (sub_le_self _ L)
  --> F : cos π * (2 * π * a π - m π ^ 2) - cos 0 * (2 * π * a 0 - m 0 ^ 2) ≤ ∫ (a_1 : ℝ), 2 * π * (c a_1 + e a_1 - 2 * a a_1) + 4 * m (π / 2) * m a_1 ∂mT
  nlin at F ⊢
  --> F : … ≤ 2 * π * (∫ (a : ℝ), c a ∂mT + ∫ (a : ℝ), e a ∂mT - 2 * ∫ (a_1 : ℝ), a a_1 ∂mT) + 4 * m (π / 2) * ∫ (a : ℝ), m a ∂mT
  --> ⊢ 2 * ∫ (w : ℝ × ℝ), f w ^ 2 ∂mS ≤ ∫ (a : ℝ × ℝ), d a ^ 2 ∂mS + ∫ (a : ℝ × ℝ), g a ^ 2 ∂mS
  have w0 := W 0
  --> w0 : 2 * π * a 0 - m 0 ^ 2 ≤ 2 * π * (sin 0 ^ 2 * e 0)
  have w1 := W π
  --> w1 : 2 * π * a π - m π ^ 2 ≤ 2 * π * (sin π ^ 2 * e π)
  rw [← im, h0] at F
  --> F : … ≤ … + 4 * m (π / 2) * 0
  simp at F w0 w1
  --> F : m π ^ 2 ≤ … + (2 * π * a 0 - m 0 ^ 2) + 2 * π * a π;  w0 : 2 * π * a 0 ≤ m 0 ^ 2
  --> w1 : 2 * π * a π ≤ m π ^ 2
  rw [ia, ic, ie]; /-> ⊢ 2 * ∫ (t : ℝ), a t ∂mT ≤ ∫ (t : ℝ), c t ∂mT + ∫ (t : ℝ), e t ∂mT -/ nlinarith [pi_pos]
def v3 (a b c : ℝ) : Space := a • !₂[1,0,0] + b • !₂[0,1,0] + c • !₂[0,0,1]
lemma v3e (a b c) : v3 a b c = !₂[a,b,c] := by ext i; fin_cases i <;> simp [v3]
def om (w : ℝ × ℝ) : Space := v3 (cos w.1) (sin w.1*cos w.2) (sin w.1*sin w.2)
@[fun_prop] lemma om_c : Continuous om := by unfold om v3; fun_prop
lemma nsq (z : Space) : ‖z‖^2 = z 0^2 + z 1^2 + z 2^2 := by simp [EuclideanSpace.norm_sq_eq, Fin.sum_univ_three]
lemma om_n (w) : ‖om w‖ = 1 := by
  rw [← sq_eq_sq₀ (norm_nonneg _) zero_le_one, nsq]; simp [om, v3e, mul_pow, cos_sq']; ring
def ee (k : Fin 3) : Space := EuclideanSpace.single k 1
lemma lin3 (L : Space →L[ℝ] ℝ) (z : Space) : L z = z 0*L (ee 0) + z 1*L (ee 1) + z 2*L (ee 2) := by
  have : z = z 0 • ee 0 + z 1 • ee 1 + z 2 • ee 2 := by ext i; fin_cases i <;> simp [ee]
  conv_lhs => rw [this]
  simp
def gs (u : Space → ℝ) (z : Space) := ∑ k, fderiv ℝ u z (ee k)^2
lemma gs_ge (u : Space → ℝ) (z w) : fderiv ℝ u z (om w)^2 ≤ gs u z := by
  have := Finset.sum_mul_sq_le_sq_mul_sq Finset.univ (fun k => om w k) (fun k => fderiv ℝ u z (ee k))
  --> this : (∑ i, (om w).ofLp i * (fderiv ℝ u z) (ee i)) ^ 2 ≤ (∑ i, (om w).ofLp i ^ 2) * ∑ i, (fderiv ℝ u z) (ee i) ^ 2
  rw [lin3]; /-> ⊢ ((om w).ofLp 0 * (fderiv ℝ u z) (ee 0) + (om w).ofLp 1 * (fderiv ℝ u z) (ee 1) + (om w).ofLp 2 * (fderiv ℝ u z) (ee 2)) ^ 2 ≤ gs u z -/ simpa only [gs, Fin.sum_univ_three, ← nsq, om_n, one_pow, one_mul] using this
lemma poinc3 {u : Space → ℝ} (hu : ContDiff ℝ 1 u) (r c : ℝ) (h0 : ∫ w, (u (r • om w) - c) ∂mS = 0) :
    2*∫ w, (u (r • om w) - c)^2 ∂mS ≤ ∫ w, r^2*(gs u (r • om w) - fderiv ℝ u (r • om w) (om w)^2) ∂mS := by
  have c0 := hu.continuous
  --> c0 : Continuous u
  have c1 := hu.continuous_fderiv one_ne_zero
  --> c1 : Continuous (fderiv ℝ u)
  have D (z) := (hu.differentiable one_ne_zero z).hasFDerivAt
  --> D : ∀ (z : Space), HasFDerivAt u (fderiv ℝ u z) z
  have V {a b c : ℝ → ℝ} {a' b' c' t} (ha : HasDerivAt a a' t) (hb : HasDerivAt b b' t) (hc : HasDerivAt c c' t) : HasDerivAt (fun t => u (r • v3 (a t) (b t) (c t))) (fderiv ℝ u (r • v3 (a t) (b t) (c t)) (r • v3 a' b' c')) t :=
    (D _).comp_hasDerivAt t ((((ha.smul_const _).fun_add (hb.smul_const _)).fun_add (hc.smul_const _)).fun_const_smul r)
  refine (poinc (d := fun w => fderiv ℝ u (r • om w) (r • v3 (-sin w.1) (cos w.1*cos w.2) (cos w.1*sin w.2)))
    (g := fun w => fderiv ℝ u (r • om w) (r • v3 0 (-sin w.2) (cos w.2))) (by fun_prop) (by unfold v3; fun_prop) (by unfold v3; fun_prop) ?_ ?_ (by simp [om]) h0).trans_eq ?_
  --> ⊢ ∀ (t x : ℝ), HasDerivAt (fun t => u (r • om (t, x)) - c) ((fderiv ℝ u (r • om (t, x))) (r • v3 (-sin (t, x).1) (cos (t, x).1 * cos (t, x).2) (cos (t, x).1 * sin (t, x).2))) t
  · exact fun t x => (V (hasDerivAt_cos t) ((hasDerivAt_sin t).mul_const (cos x)) ((hasDerivAt_sin t).mul_const (sin x))).sub_const c
  --> ⊢ ∀ (t x : ℝ), HasDerivAt (fun x => u (r • om (t, x)) - c) (sin t * (fderiv ℝ u (r • om (t, x))) (r • v3 0 (-sin (t, x).2) (cos (t, x).2))) x
  · intro t x
    --> t x : ℝ
    refine ((V (hasDerivAt_const x (cos t)) ((hasDerivAt_cos x).const_mul (sin t)) ((hasDerivAt_sin x).const_mul (sin t))).sub_const c).congr_deriv ?_
    --> ⊢ (fderiv ℝ u (r • v3 (cos t) (sin t * cos x) (sin t * sin x))) (r • v3 0 (sin t * -sin x) (sin t * cos x)) = sin t * …
    simp only [om]; generalize fderiv ℝ u _ = L
    --> L : Space →L[ℝ] ℝ
    --> ⊢ L (r • v3 0 (sin t * -sin x) (sin t * cos x)) = sin t * L (r • v3 0 (-sin x) (cos x))
    simp [v3]; /-> ⊢ -(r * (sin t * sin x * L !₂[0, 1, 0])) + r * (sin t * cos x * L !₂[0, 0, 1]) = sin t * (-(r * (sin x * L !₂[0, 1, 0])) + r * (cos x * L !₂[0, 0, 1])) -/ ring
  --> ⊢ ∫ (w : ℝ × ℝ), (fderiv ℝ u (r • om w)) (r • v3 (-sin w.1) (cos w.1 * cos w.2) (cos w.1 * sin w.2)) ^ 2 + (fderiv ℝ u (r • om w)) (r • v3 0 (-sin w.2) (cos w.2)) ^ 2 ∂mS = …
  congr 1; ext w
  --> w : ℝ × ℝ
  --> ⊢ (fderiv ℝ u (r • om w)) (r • v3 (-sin w.1) (cos w.1 * cos w.2) (cos w.1 * sin w.2)) ^ 2 + (fderiv ℝ u (r • om w)) (r • v3 0 (-sin w.2) (cos w.2)) ^ 2 = r ^ 2 * (gs u (r • om w) - (fderiv ℝ u (r • om w)) (om w) ^ 2)
  unfold gs; generalize fderiv ℝ u _ = L
  --> L : Space →L[ℝ] ℝ
  --> ⊢ L … ^ 2 + L (r • v3 0 (-sin w.2) (cos w.2)) ^ 2 = r ^ 2 * (∑ k, L (ee k) ^ 2 - L (om w) ^ 2)
  simp only [map_smul, lin3 L (v3 _ _ _), om]
  simp [v3e, Fin.sum_univ_three]
  --> ⊢ (r * (-(sin w.1 * L (ee 0)) + cos w.1 * cos w.2 * L (ee 1) + cos w.1 * sin w.2 * L (ee 2))) ^ 2 + (r * (-(sin w.2 * L (ee 1)) + cos w.2 * L (ee 2))) ^ 2 = r ^ 2 * (L (ee 0) ^ 2 + L (ee 1) ^ 2 + L (ee 2) ^ 2 - (cos w.1 * L (ee 0) + sin w.1 * cos w.2 * L (ee 1) + sin w.1 * sin w.2 * L (ee 2)) ^ 2)
  have := sin_sq_add_cos_sq w.1
  --> this : sin w.1 ^ 2 + cos w.1 ^ 2 = 1
  have := sin_sq_add_cos_sq w.2
  --> this : sin w.2 ^ 2 + cos w.2 ^ 2 = 1
  grind
lemma rayd {u : Space → ℝ} (hu : ContDiff ℝ 1 u) (z : Space) (r : ℝ) : HasDerivAt (fun r : ℝ => u (r • z)) (fderiv ℝ u (r • z) z) r := by
  have := (hu.differentiable one_ne_zero _).hasFDerivAt.comp_hasDerivAt r ((hasDerivAt_id' r).smul_const z)
  rw [one_smul] at this; exact this
abbrev m5 : Measure ℝ := volume.restrict (Ioc 0 5)
lemma comb {a b v t : ℝ → ℝ} {φ : ℕ → ℝ → ℝ} (ha : Integrable a m5) (hb : Integrable b m5) (hv : Integrable v m5) (ht : Integrable t m5) (t0 : ∀ r, 0 ≤ t r)
    (H : ∀ f d : ℝ → ℝ, Continuous f → Continuous d → (∀ r, HasDerivAt f (d r) r) →
      0 ≤ ∫ r, (a r*d r^2 + b r*(f r*d r) + v r*f r^2) ∂m5 + ∑ k ∈ .range 4, (∫ r, φ k r*f r ∂m5)^2 ∧
      0 ≤ ∫ r, (a r*d r^2 + b r*(f r*d r) + (v r+2*t r)*f r^2) ∂m5)
    {U D G : ℝ × ℝ × ℝ → ℝ} (cU : Continuous U) (cD : Continuous D) (cG : Continuous G)
    (hD : ∀ r w, HasDerivAt (fun r => U (r,w)) (D (r,w)) r)
    (P : ∀ r c, ∫ w, (U (r,w) - c) ∂mS = 0 → 2*∫ w, (U (r,w) - c)^2 ∂mS ≤ ∫ w, G (r,w) ∂mS)
    {F : ℝ × ℝ × ℝ → ℝ} (iF : Integrable F (m5.prod mS))
    (hF : ∀ p, p.1 ∈ Ioc 0 5 → a p.1*D p^2 + b p.1*(U p*D p) + v p.1*U p^2 + t p.1*G p ≤ F p) :
    0 ≤ ∫ p, F p ∂m5.prod mS + (∑ k ∈ .range 4, (∫ r, φ k r*∫ w, U (r,w) ∂mS ∂m5)^2)/(4*π) := by
  obtain ⟨m, em⟩ : ∃ m : ℝ → ℝ, ∀ r, (∫ w, U (r,w) ∂mS)/(4*π) = m r := ⟨_, fun _ => rfl⟩
  obtain ⟨n, en⟩ : ∃ m : ℝ → ℝ, ∀ r, (∫ w, D (r,w) ∂mS)/(4*π) = m r := ⟨_, fun _ => rfl⟩
  have dm (r) := (nder (μ := mS) cU cD hD r).div_const (4*π)
  --> dm : ∀ (r : ℝ), HasDerivAt (fun x => (∫ (x_1 : ℝ × ℝ), U (x, x_1) ∂mS) / (4 * π)) ((∫ (x : ℝ × ℝ), D (r, x) ∂mS) / (4 * π)) r
  simp only [em, en] at dm
  --> dm : ∀ (r : ℝ), HasDerivAt (fun x => m x) (n r) r
  have cm : Continuous m := continuous_iff_continuousAt.2 fun x => (dm x).continuousAt
  have cn : Continuous n := by
    obtain ⟨K, hK, h⟩ := Nice.cpt (μ := mS)
    --> K : Set (ℝ × ℝ);  hK : IsCompact K;  h : ∀ᵐ (x : ℝ × ℝ) ∂mS, x ∈ K
    have := (continuous_parametric_integral_of_continuous (μ := mS) (f := fun t x => D (t,x)) cD hK).div_const (4*π)
    --> this : Continuous fun x => (∫ (y : ℝ × ℝ) in K, D (x, y) ∂mS) / (4 * π)
    simpa only [Measure.restrict_eq_self_of_ae_mem h, en] using this
  simp only [div_eq_iff (by positivity : 4*π ≠ 0)] at em en
  --> em : ∀ (r : ℝ), ∫ (w : ℝ × ℝ), U (r, w) ∂mS = m r * (4 * π)
  --> en : ∀ (r : ℝ), ∫ (w : ℝ × ℝ), D (r, w) ∂mS = n r * (4 * π)
  have I {a : ℝ → ℝ} {f : ℝ × ℝ × ℝ → ℝ} (ha : Integrable a m5) (hf : Continuous f) : Integrable (fun p => a p.1*f p) (m5.prod mS) := nmul (ha.comp_fst mS) hf
  have i1 : Integrable (fun p => a p.1*D p^2 + b p.1*(U p*D p) + v p.1*U p^2 + t p.1*G p) (m5.prod mS) :=
    (((I ha (by fun_prop)).fun_add (I hb (by fun_prop))).fun_add (I hv (by fun_prop))).fun_add (I ht cG)
  have i2 : Integrable (fun p => a p.1*(D p-n p.1)^2 + b p.1*((U p-m p.1)*(D p-n p.1)) + (v p.1+2*t p.1)*(U p-m p.1)^2) (m5.prod mS) :=
    ((I ha (by fun_prop)).fun_add (I hb (by fun_prop))).fun_add (I (hv.fun_add (ht.const_mul 2)) (by fun_prop))
  have i3 : Integrable (fun r => a r*n r^2 + b r*(m r*n r) + v r*m r^2) m5 :=
    ((nmul ha (by fun_prop)).fun_add (nmul hb (by fun_prop))).fun_add (nmul hv (by fun_prop))
  have s1 := integral_mono_ae i1 iF ((Measure.quasiMeasurePreserving_fst.ae (ae_restrict_mem measurableSet_Ioc)).mono hF)
  --> s1 : ∫ (x : ℝ × ℝ × ℝ), a x.1 * D x ^ 2 + b x.1 * (U x * D x) + v x.1 * U x ^ 2 + t x.1 * G x ∂m5.prod mS ≤ ∫ (x : ℝ × ℝ × ℝ), F x ∂m5.prod mS
  rw [integral_prod _ i1] at s1
  --> s1 : ∫ (x : ℝ), ∫ (y : ℝ × ℝ), a (x, y).1 * D (x, y) ^ 2 + b (x, y).1 * (U (x, y) * D (x, y)) + v (x, y).1 * U (x, y) ^ 2 + t (x, y).1 * G (x, y) ∂mS ∂m5 ≤ ∫ (x : ℝ × ℝ × ℝ), F x ∂m5.prod mS
  have cov (f g : ℝ × ℝ → ℝ) (m n : ℝ) (e : ∫ w, f w ∂mS = m*(4*π)) (e' : ∫ w, g w ∂mS = n*(4*π)) (hf : Continuous f) (hg : Continuous g) : ∫ w, (f w-m)*(g w-n) ∂mS = ∫ w, f w*g w ∂mS - 4*π*m*n := by
    simp only [show ∀ w, (f w-m)*(g w-n) = f w*g w - m*g w - n*f w + m*n from fun _ => by ring]
    --> ⊢ ∫ (w : ℝ × ℝ), f w * g w - m * g w - n * f w + m * n ∂mS = ∫ (w : ℝ × ℝ), f w * g w ∂mS - 4 * π * m * n
    nlin; rw [e, e', mS_c]; /-> ⊢ ∫ (a : ℝ × ℝ), f a * g a ∂mS - m * (n * (4 * π)) - n * (m * (4 * π)) + m * (4 * π * n) = ∫ (a : ℝ × ℝ), f a * g a ∂mS - 4 * π * m * n -/ ring
  have s2 := integral_mono ((i3.const_mul (4*π)).fun_add i2.integral_prod_left) i1.integral_prod_left fun r => by
    --> r : ℝ
    --> ⊢ 4 * π * (a r * n r ^ 2 + b r * (m r * n r) + v r * m r ^ 2) + ∫ (y : ℝ × ℝ), a (r, y).1 * (D (r, y) - n (r, y).1) ^ 2 + b (r, y).1 * ((U (r, y) - m (r, y).1) * (D (r, y) - n (r, y).1)) + (v (r, y).1 + 2 * t (r, y).1) * (U (r, y) - m (r, y).1) ^ 2 ∂mS ≤ ∫ (y : ℝ × ℝ), a (r, y).1 * D (r, y) ^ 2 + b (r, y).1 * (U (r, y) * D (r, y)) + v (r, y).1 * U (r, y) ^ 2 + t (r, y).1 * G (r, y) ∂mS
    have p := mul_le_mul_of_nonneg_left (P r (m r) (by nlin; rw [em, mS_c]; ring)) (t0 r)
    --> p : t r * (2 * ∫ (w : ℝ × ℝ), (U (r, w) - m r) ^ 2 ∂mS) ≤ t r * ∫ (w : ℝ × ℝ), G (r, w) ∂mS
    have c1 := cov _ _ _ _ (em r) (em r) (by fun_prop) (by fun_prop)
    --> c1 : ∫ (w : ℝ × ℝ), (U (r, w) - m r) * (U (r, w) - m r) ∂mS = ∫ (w : ℝ × ℝ), U (r, w) * U (r, w) ∂mS - 4 * π * m r * m r
    have c2 := cov _ _ _ _ (em r) (en r) (by fun_prop) (by fun_prop)
    --> c2 : ∫ (w : ℝ × ℝ), (U (r, w) - m r) * (D (r, w) - n r) ∂mS = ∫ (w : ℝ × ℝ), U (r, w) * D (r, w) ∂mS - 4 * π * m r * n r
    have c3 := cov _ _ _ _ (en r) (en r) (by fun_prop) (by fun_prop)
    --> c3 : ∫ (w : ℝ × ℝ), (D (r, w) - n r) * (D (r, w) - n r) ∂mS = ∫ (w : ℝ × ℝ), D (r, w) * D (r, w) ∂mS - 4 * π * n r * n r
    simp only [← sq] at c1 c3
    --> c1 : ∫ (w : ℝ × ℝ), (U (r, w) - m r) ^ 2 ∂mS = ∫ (w : ℝ × ℝ), U (r, w) ^ 2 ∂mS - 4 * π * m r * m r
    --> c3 : ∫ (w : ℝ × ℝ), (D (r, w) - n r) ^ 2 ∂mS = ∫ (w : ℝ × ℝ), D (r, w) ^ 2 ∂mS - 4 * π * n r * n r
    dsimp only; nlin
    --> ⊢ … + (a r * ∫ (a : ℝ × ℝ), (D (r, a) - n r) ^ 2 ∂mS + b r * ∫ (a : ℝ × ℝ), (U (r, a) - m r) * (D (r, a) - n r) ∂mS + (v r + 2 * t r) * ∫ (a : ℝ × ℝ), (U (r, a) - m r) ^ 2 ∂mS) ≤ a r * ∫ (a : ℝ × ℝ), D (r, a) ^ 2 ∂mS + b r * ∫ (a : ℝ × ℝ), U (r, a) * D (r, a) ∂mS + v r * ∫ (a : ℝ × ℝ), U (r, a) ^ 2 ∂mS + t r * ∫ (a : ℝ × ℝ), G (r, a) ∂mS
    linear_combination p + v r*c1 + b r*c2 + a r*c3
  --> s2 : ∫ (x : ℝ), 4 * π * (a x * n x ^ 2 + b x * (m x * n x) + v x * m x ^ 2) + ∫ (y : ℝ × ℝ), a (x, y).1 * (D (x, y) - n (x, y).1) ^ 2 + b (x, y).1 * ((U (x, y) - m (x, y).1) * (D (x, y) - n (x, y).1)) + (v (x, y).1 + 2 * t (x, y).1) * (U (x, y) - m (x, y).1) ^ 2 ∂mS ∂m5 ≤ ∫ (x : ℝ), ∫ (y : ℝ × ℝ), a (x, y).1 * D (x, y) ^ 2 + b (x, y).1 * (U (x, y) * D (x, y)) + v (x, y).1 * U (x, y) ^ 2 + t (x, y).1 * G (x, y) ∂mS ∂m5
  rw [integral_add (i3.const_mul _) i2.integral_prod_left, ← integral_prod _ i2, integral_prod_symm _ i2, integral_const_mul] at s2
  --> s2 : 4 * π * ∫ (a_1 : ℝ), a a_1 * n a_1 ^ 2 + b a_1 * (m a_1 * n a_1) + v a_1 * m a_1 ^ 2 ∂m5 + ∫ (y : ℝ × ℝ), ∫ (x : ℝ), … ∂m5 ∂mS ≤ …
  have s3 := inn (μ := mS) fun w => (H _ _ (by fun_prop) (by fun_prop) fun r => (hD r w).fun_sub (dm r)).2
  --> s3 : 0 ≤ ∫ (x : ℝ × ℝ), ∫ (r : ℝ), a r * (D (r, x) - n r) ^ 2 + b r * ((U (r, x) - m r) * (D (r, x) - n r)) + (v r + 2 * t r) * (U (r, x) - m r) ^ 2 ∂m5 ∂mS
  have s4 := mul_nonneg (by positivity : 0 ≤ 4*π) (H m n cm cn dm).1
  --> s4 : 0 ≤ 4 * π * (∫ (r : ℝ), a r * n r ^ 2 + b r * (m r * n r) + v r * m r ^ 2 ∂m5 + ∑ k ∈ Finset.range 4, (∫ (r : ℝ), φ k r * m r ∂m5) ^ 2)
  have : (∑ k ∈ .range 4, (∫ r, φ k r*∫ w, U (r,w) ∂mS ∂m5)^2)/(4*π) = 4*π*∑ k ∈ .range 4, (∫ r, φ k r*m r ∂m5)^2 := by
    simp only [em, ← mul_assoc, integral_mul_const, mul_pow, ← Finset.sum_mul]; /-> ⊢ (∑ i ∈ Finset.range 4, (∫ (a : ℝ), φ i a * m a ∂m5) ^ 2) * 4 ^ 2 * π ^ 2 / (4 * π) = … -/ field_simp
  dsimp only at s1 s2 s3
  --> s1 : ∫ (x : ℝ), ∫ (y : ℝ × ℝ), a x * D (x, y) ^ 2 + b x * (U (x, y) * D (x, y)) + v x * U (x, y) ^ 2 + t x * G (x, y) ∂mS ∂m5 ≤ ∫ (x : ℝ × ℝ × ℝ), F x ∂m5.prod mS
  --> s2 : … + ∫ (y : ℝ × ℝ), ∫ (x : ℝ), a x * (D (x, y) - n x) ^ 2 + b x * ((U (x, y) - m x) * (D (x, y) - n x)) + (v x + 2 * t x) * (U (x, y) - m x) ^ 2 ∂m5 ∂mS ≤ ∫ (x : ℝ), ∫ (y : ℝ × ℝ), a x * D (x, y) ^ 2 + b x * (U (x, y) * D (x, y)) + v x * U (x, y) ^ 2 + t x * G (x, y) ∂mS ∂m5
  linarith
def mR : Measure ℝ := (volume.restrict (Ioi 0)).withDensity fun t => .ofReal (t^2)
lemma pol2 (f : ℝ → ℝ → ENNReal) (hf : Measurable fun p : ℝ × ℝ => f p.1 p.2) : ∫⁻ x, ∫⁻ y, f x y = ∫⁻ r in Ioi 0, ∫⁻ t, .ofReal r * f (r*cos t) (r*sin t) ∂mF := by
  rw [← lintegral_prod _ hf.aemeasurable, ← Measure.volume_eq_prod, ← lintegral_comp_polarCoord_symm, polarCoord_target, Measure.volume_eq_prod, ← Measure.prod_restrict, Measure.restrict_congr_set Ioo_ae_eq_Ioc, lintegral_prod]
  --> ⊢ ∫⁻ (x : ℝ) in Ioi 0, ∫⁻ (y : ℝ) in Ioc (-π) π, ENNReal.ofReal (x, y).1 • f (↑polarCoord.symm (x, y)).1 (↑polarCoord.symm (x, y)).2 = …
  · rfl
  --> ⊢ AEMeasurable (fun p => ENNReal.ofReal p.1 • f (↑polarCoord.symm p).1 (↑polarCoord.symm p).2) ((volume.restrict (Ioi 0)).prod (volume.restrict (Ioc (-π) π)))
  exact (Measurable.mul (by fun_prop) (hf.comp continuous_polarCoord_symm.measurable)).aemeasurable
lemma sphMP : MeasurePreserving (fun p : ℝ × ℝ × ℝ => p.1 • om p.2) (mR.prod mS) volume := by
  refine ⟨by fun_prop, Measure.ext_of_lintegral _ fun f hf => ?_⟩
  --> f : Space → ENNReal;  hf : Measurable f
  --> ⊢ ∫⁻ (a : Space), f a ∂Measure.map (fun p => p.1 • om p.2) (mR.prod mS) = ∫⁻ (a : Space), f a
  have e : MeasurePreserving (fun p : ℝ × ℝ × ℝ => v3 p.1 p.2.1 p.2.2) (volume.prod (volume.prod volume)) volume := by
    have := (PiLp.volume_preserving_toLp (Fin 3)).comp ((volume_preserving_piFinSuccAbove (fun _ : Fin 3 => ℝ) 0).symm.comp ((MeasurePreserving.id volume).prod (volume_preserving_finTwoArrow ℝ).symm))
    --> this : MeasurePreserving (WithLp.toLp 2 ∘ ⇑(MeasurableEquiv.piFinSuccAbove (fun x => ℝ) 0).symm ∘ Prod.map id ⇑MeasurableEquiv.finTwoArrow.symm) (volume.prod volume) volume
    refine this.congr (by unfold v3; fun_prop) (.of_forall fun p => ?_)
    --> p : ℝ × ℝ × ℝ
    --> ⊢ (WithLp.toLp 2 ∘ ⇑(MeasurableEquiv.piFinSuccAbove (fun x => ℝ) 0).symm ∘ Prod.map id ⇑MeasurableEquiv.finTwoArrow.symm) p = (fun p => v3 p.1 p.2.1 p.2.2) p
    simp only [v3e]; ext i; /-> i : Fin 3  ⊢ (… p).ofLp i = !₂[p.1, p.2.1, p.2.2].ofLp i -/ fin_cases i <;> rfl
  rw [lintegral_map hf (by fun_prop), ← e.lintegral_comp hf, lintegral_prod _ (by fun_prop), lintegral_prod _ (by unfold v3; /-> ⊢ AEMeasurable (fun a => f (a.1 • !₂[1, 0, 0] + a.2.1 • !₂[0, 1, 0] + a.2.2 • !₂[0, 0, 1])) (volume.prod (volume.prod volume)) -/ fun_prop)]
  --> ⊢ ∫⁻ (x : ℝ), ∫⁻ (y : ℝ × ℝ), f ((x, y).1 • om (x, y).2) ∂mS ∂mR = ∫⁻ (x : ℝ), ∫⁻ (y : ℝ × ℝ), f (v3 (x, y).1 (x, y).2.1 (x, y).2.2) ∂volume.prod volume
  have h (x : ℝ) : ∫⁻ p : ℝ × ℝ, f (v3 x p.1 p.2) ∂volume.prod volume = ∫⁻ r, ∫⁻ t, .ofReal r * f (v3 x (r*cos t) (r*sin t)) ∂mF := by
    rw [lintegral_prod _ (by unfold v3; fun_prop), pol2 _ (by unfold v3; /-> ⊢ Measurable fun p => f (x • !₂[1, 0, 0] + (p.1, p.2).1 • !₂[0, 1, 0] + (p.1, p.2).2 • !₂[0, 0, 1]) -/ fun_prop)]
    --> ⊢ ∫⁻ (r : ℝ) in Ioi 0, ∫⁻ (t : ℝ), ENNReal.ofReal r * f (v3 x (r * cos t, r * sin t).1 (r * cos t, r * sin t).2) ∂mF = …
    refine setLIntegral_eq_of_support_subset fun r hr => ?_
    --> r : ℝ
    --> hr : r ∈ Function.support fun r => ∫⁻ (t : ℝ), ENNReal.ofReal r * f (v3 x (r * cos t, r * sin t).1 (r * cos t, r * sin t).2) ∂mF
    --> ⊢ r ∈ Ioi 0
    by_contra h
    --> h : r ∉ Ioi 0  ⊢ False
    simp [ENNReal.ofReal_of_nonpos (not_lt.1 h)] at hr
  simp only [h]
  --> ⊢ ∫⁻ (x : ℝ), ∫⁻ (y : ℝ × ℝ), f (x • om y) ∂mS ∂mR = ∫⁻ (x : ℝ) (r : ℝ), ∫⁻ (t : ℝ), ENNReal.ofReal r * f (v3 x (r * cos t) (r * sin t)) ∂mF
  rw [pol2 _ (Measurable.lintegral_prod_right (by unfold v3; fun_prop)), mR, lintegral_withDensity_eq_lintegral_mul_non_measurable _ (by fun_prop) (.of_forall fun _ => ENNReal.ofReal_lt_top)]
  --> ⊢ ∫⁻ (a : ℝ) in Ioi 0, ((fun x => ENNReal.ofReal (x ^ 2)) * fun x => ∫⁻ (y : ℝ × ℝ), f (x • om y) ∂mS) a ∂volume = ∫⁻ (r : ℝ) in Ioi 0, ∫⁻ (t : ℝ), ENNReal.ofReal r * ∫⁻ (t_1 : ℝ), ENNReal.ofReal (r * sin t) * f (v3 (r * cos t) (r * sin t * cos t_1) (r * sin t * sin t_1)) ∂mF ∂mF
  refine setLIntegral_congr_fun measurableSet_Ioi fun r (hr : 0 < r) => ?_
  --> r : ℝ;  hr : 0 < r
  --> ⊢ ((fun x => ENNReal.ofReal (x ^ 2)) * fun x => ∫⁻ (y : ℝ × ℝ), f (x • om y) ∂mS) r = ∫⁻ (t : ℝ), ENNReal.ofReal r * ∫⁻ (t_1 : ℝ), ENNReal.ofReal (r * sin t) * f (v3 (r * cos t) (r * sin t * cos t_1) (r * sin t * sin t_1)) ∂mF ∂mF
  simp only [Pi.mul_apply]
  --> ⊢ ENNReal.ofReal (r ^ 2) * ∫⁻ (y : ℝ × ℝ), f (r • om y) ∂mS = …
  rw [mS, lintegral_prod _ (by fun_prop), mT, lintegral_withDensity_eq_lintegral_mul_non_measurable _ (by fun_prop) (by simp), ← lintegral_const_mul' _ _ ENNReal.ofReal_ne_top]
  --> ⊢ ∫⁻ (a : ℝ) in Ioc 0 π, ENNReal.ofReal (r ^ 2) * ((fun t => ENNReal.ofReal (sin t)) * fun x => ∫⁻ (y : ℝ), f (r • om (x, y)) ∂mF) a ∂volume = …
  have s (g : ℝ → ENNReal) (h : ∀ t ∈ Ioc (-π) 0, g t = 0) : ∫⁻ t, g t ∂mF = ∫⁻ t in Ioc 0 π, g t := by
    rw [mF, ← Ioc_union_Ioc_eq_Ioc (neg_nonpos.2 pi_pos.le) pi_pos.le, lintegral_union measurableSet_Ioc (Ioc_disjoint_Ioc_of_le le_rfl), setLIntegral_congr_fun measurableSet_Ioc h]; /-> ⊢ ∫⁻ (x : ℝ) in Ioc (-π) 0, 0 ∂volume + ∫⁻ (a : ℝ) in Ioc 0 π, g a ∂volume = ∫⁻ (t : ℝ) in Ioc 0 π, g t -/ simp
  rw [s]
  --> ⊢ … = ∫⁻ (t : ℝ) in Ioc 0 π, …
  · congr 1; ext t
    --> t : ℝ  ⊢ ENNReal.ofReal (r ^ 2) * … t = …
    simp only [Pi.mul_apply, lintegral_const_mul' _ _ ENNReal.ofReal_ne_top]
    --> ⊢ ENNReal.ofReal (r ^ 2) * (ENNReal.ofReal (sin t) * ∫⁻ (y : ℝ), f (r • om (t, y)) ∂mF) = ENNReal.ofReal r * (ENNReal.ofReal (r * sin t) * ∫⁻ (a : ℝ), f (v3 (r * cos t) (r * sin t * cos a) (r * sin t * sin a)) ∂mF)
    simp only [sq, ENNReal.ofReal_mul hr.le, mul_assoc, om, v3, smul_add, smul_smul]
  --> ⊢ ∀ t ∈ Ioc (-π) 0, … = 0
  intro t ht
  --> t : ℝ;  ht : t ∈ Ioc (-π) 0
  simp [ENNReal.ofReal_mul hr.le, ENNReal.ofReal_of_nonpos (sin_nonpos_of_nonpos_of_neg_pi_le ht.2 ht.1.le)]
abbrev mI : Measure ℝ := volume.restrict (Ioi 0)
lemma sph {f : Space → ℝ} (hf : Integrable f) : Integrable (fun p : ℝ × ℝ × ℝ => p.1^2*f (p.1 • om p.2)) (mI.prod mS) ∧ ∫ z, f z = ∫ p, p.1^2*f (p.1 • om p.2) ∂mI.prod mS := by
  have a := sphMP.integrable_comp_of_integrable hf
  --> a : Integrable (f ∘ fun p => p.1 • om p.2) (mR.prod mS)
  have b := integral_map sphMP.aemeasurable (sphMP.map_eq.symm ▸ hf.1)
  --> b : ∫ (y : Space), f y ∂Measure.map (fun p => p.1 • om p.2) (mR.prod mS) = ∫ (x : ℝ × ℝ × ℝ), f (x.1 • om x.2) ∂mR.prod mS
  rw [sphMP.map_eq] at b
  --> b : ∫ (y : Space), f y = ∫ (x : ℝ × ℝ × ℝ), f (x.1 • om x.2) ∂mR.prod mS
  rw [mR, prod_withDensity_left (by fun_prop)] at a b
  --> a : Integrable (f ∘ fun p => p.1 • om p.2) (((volume.restrict (Ioi 0)).prod mS).withDensity fun z => ENNReal.ofReal (z.1 ^ 2))
  --> b : ∫ (y : Space), f y = ∫ (x : ℝ × ℝ × ℝ), f (x.1 • om x.2) ∂((volume.restrict (Ioi 0)).prod mS).withDensity fun z => ENNReal.ofReal (z.1 ^ 2)
  rw [integrable_withDensity_iff_integrable_smul' (by fun_prop) (.of_forall fun _ => ENNReal.ofReal_lt_top)] at a
  --> a : Integrable (fun x => (ENNReal.ofReal (x.1 ^ 2)).toReal • (f ∘ fun p => p.1 • om p.2) x) ((volume.restrict (Ioi 0)).prod mS)
  rw [integral_withDensity_eq_integral_toReal_smul (by fun_prop) (.of_forall fun _ => ENNReal.ofReal_lt_top)] at b
  --> b : ∫ (y : Space), f y = ∫ (x : ℝ × ℝ × ℝ), (ENNReal.ofReal (x.1 ^ 2)).toReal • f (x.1 • om x.2) ∂(volume.restrict (Ioi 0)).prod mS
  simp only [ENNReal.toReal_ofReal (sq_nonneg _)] at a b
  --> a : Integrable (fun x => x.1 ^ 2 • (f ∘ fun p => p.1 • om p.2) x) ((volume.restrict (Ioi 0)).prod mS)
  --> b : ∫ (y : Space), f y = ∫ (x : ℝ × ℝ × ℝ), x.1 ^ 2 • f (x.1 • om x.2) ∂(volume.restrict (Ioi 0)).prod mS
  exact ⟨a, b⟩
lemma rom {r : ℝ} (h : 0 < r) (w) : ‖r • om w‖ = r := by simp [norm_smul, om_n, h.le]
end
noncomputable section
open MeasureTheory Real Set Filter Topology
section
variable {E : Type} [NormedAddCommGroup E] [NormedSpace ℝ E]
def Tst (u : E → ℝ) := ContDiff ℝ (⊤ : ℕ∞) u ∧ HasCompactSupport u
variable {u W V f : E → ℝ}
lemma Tst.c (h : Tst u) : Continuous u := h.1.continuous
lemma Tst.c1 (h : Tst u) : Continuous (fderiv ℝ u) := h.1.continuous_fderiv (by simp)
lemma Tst.d (h : Tst u) (x) : HasFDerivAt u (fderiv ℝ u x) x := (h.1.differentiable (by simp) x).hasFDerivAt
lemma Tst.s (h : Tst u) (z : ∀ x, u x = 0 → fderiv ℝ u x = 0 → f x = 0) : ∀ x ∉ tsupport u, f x = 0 :=
  fun x hx => z x (image_eq_zero_of_notMem_tsupport hx) (fderiv_of_notMem_tsupport ℝ hx)
lemma Tst.b (h : Tst u) : ∃ R > 0, ∀ x, u x ≠ 0 → ‖x‖ ≤ R := by
  obtain ⟨R, p, q⟩ := h.2.isBounded.exists_pos_norm_le
  --> R : ℝ;  p : R > 0;  q : ∀ x ∈ tsupport u, ‖x‖ ≤ R
  exact ⟨R, p, fun x hx => q x (subset_tsupport _ hx)⟩
lemma hcs [ProperSpace E] (R : ℝ) (h : ∀ x, u x ≠ 0 → ‖x‖ ≤ R) : HasCompactSupport u :=
  .of_support_subset_isCompact (isCompact_closedBall 0 R) fun x hx => by simpa using h x hx
variable [MeasureSpace E] [BorelSpace E] [IsFiniteMeasureOnCompacts (volume : Measure E)]
def LI (W : E → ℝ) := ∀ K, IsCompact K → Integrable W (volume.restrict K)
lemma Continuous.li (h : Continuous f) : LI f := fun _ k => h.continuousOn.integrableOn_compact k
lemma LI.add (h : LI W) (g : LI V) : LI fun x => W x + V x := fun K k => (h K k).add (g K k)
lemma LI.sub (h : LI W) (g : LI V) : LI fun x => W x - V x := fun K k => (h K k).sub (g K k)
lemma LI.cm (h : LI W) (c : ℝ) : LI fun x => c*W x := fun K k => (h K k).const_mul c
lemma LI.mul (h : LI W) (c : Continuous f) : LI fun x => f x*W x := fun K k => IntegrableOn.continuousOn_mul c.continuousOn (h K k) k
lemma LI.sum {ι} {s : Finset ι} {W : ι → E → ℝ} (h : ∀ i, LI (W i)) : LI fun x => ∑ i ∈ s, W i x := fun K k => integrable_finset_sum _ fun i _ => h i K k
lemma LI.mono (h : LI W) (m : Measurable V) (l : ∀ x, |V x| ≤ W x) : LI V := fun K k => (h K k).mono' m.aestronglyMeasurable (.of_forall l)
lemma LI.k (c : ℝ) : LI fun _ : E => c := continuous_const.li
lemma Tst.i (h : Tst u) (l : LI f) (z : ∀ x, u x = 0 → fderiv ℝ u x = 0 → f x = 0) : Integrable f :=
  IntegrableOn.integrable_of_forall_notMem_eq_zero (l _ h.2) (h.s z)
lemma Tst.w (h : Tst u) (l : LI W) : Integrable fun x => W x*u x^2 := by
  simp only [mul_comm (W _)]
  --> ⊢ Integrable (fun x => u x ^ 2 * W x) volume
  exact h.i (l.mul (h.c.pow 2)) (by simp +contextual)
lemma Tst.n (h : Tst u) : Integrable fun x => u x^2 := by simpa using h.w (.k 1)
end
lemma Tst.g {u : Space → ℝ} (h : Tst u) : Integrable (gs u) := by
  have := h.c1
  exact h.i (Continuous.li (by unfold gs; fun_prop)) (by simp +contextual [gs])
def cu (z : Space) : ℝ := 1/‖z‖
lemma cu0 (z) : 0 ≤ cu z := by unfold cu; positivity
lemma li_cu : LI cu := fun K k => (locallyIntegrable_of_norm_le_rpow (f := cu) (C := 1) (α := 1) (μ := volume) (by simp) (by simp) (.of_forall fun x => by simp [cu, rpow_neg_one]) (Measurable.aestronglyMeasurable (by unfold cu; fun_prop))).integrableOn_isCompact k
lemma LI.sh {g : Space → ℝ} (h : LI g) (c : Space) : LI fun z => g (z-c) := fun K k =>
  (((measurePreserving_sub_right volume c).integrableOn_comp_preimage (MeasurableEquiv.subRight c).measurableEmbedding).2 (h _ (k.image (continuous_sub_right c)))).mono_set (subset_preimage_image _ _)
lemma Tst.sh {u : Space → ℝ} (h : Tst u) (c : Space) : Tst fun z => u (z+c) := ⟨h.1.comp (by fun_prop), h.2.comp_homeomorph (.addRight c)⟩
lemma hardy0 {u : Space → ℝ} (h : Tst u) {e : ℝ} (he : 0 < e) : 0 ≤ ∫ z, (e*gs u z + (1/(4*e) - cu z)*u z^2) := by
  obtain ⟨i, q⟩ := sph ((h.g.const_mul e).fun_add (h.w ((LI.k (1/(4*e))).sub li_cu)))
  --> i : Integrable (fun p => p.1 ^ 2 * (e * gs u (p.1 • om p.2) + (1 / (4 * e) - cu (p.1 • om p.2)) * u (p.1 • om p.2) ^ 2)) (mI.prod mS)
  --> q : ∫ (z : Space), e * gs u z + (1 / (4 * e) - cu z) * u z ^ 2 = ∫ (p : ℝ × ℝ × ℝ), p.1 ^ 2 * (e * gs u (p.1 • om p.2) + (1 / (4 * e) - cu (p.1 • om p.2)) * u (p.1 • om p.2) ^ 2) ∂mI.prod mS
  rw [q, integral_prod_symm _ i]
  --> ⊢ 0 ≤ ∫ (y : ℝ × ℝ), ∫ (x : ℝ), (x, y).1 ^ 2 * (e * gs u ((x, y).1 • om (x, y).2) + (1 / (4 * e) - cu ((x, y).1 • om (x, y).2)) * u ((x, y).1 • om (x, y).2) ^ 2) ∂mI ∂mS
  refine integral_nonneg_of_ae (i.prod_left_ae.mono fun w hw => ?_)
  --> w : ℝ × ℝ
  --> hw : Integrable (fun x => (x, w).1 ^ 2 * (e * gs u ((x, w).1 • om (x, w).2) + (1 / (4 * e) - cu ((x, w).1 • om (x, w).2)) * u ((x, w).1 • om (x, w).2) ^ 2)) mI
  --> ⊢ 0 w ≤ (fun y => …) w
  obtain ⟨R, -, b⟩ := h.b
  --> R : ℝ;  b : ∀ (x : Space), u x ≠ 0 → ‖x‖ ≤ R
  have c : ContDiff ℝ 1 u := h.1.of_le (by simp)
  let g := fun r : ℝ => r^2*u (r • om w)^2/(-2)
  have s : HasCompactSupport g := hcs R fun r n => by simpa [norm_smul, om_n] using b (r • om w) (fun e => n (by simp [g, e]))
  have d : ContDiff ℝ 1 g := by fun_prop
  refine le_trans ?_ (setIntegral_mono_on ((d.continuous_deriv le_rfl).integrable_of_hasCompactSupport s.deriv).integrableOn hw measurableSet_Ioi fun r (hr : 0 < r) => ?_)
  --> ⊢ 0 w ≤ ∫ (x : ℝ) in Ioi 0, deriv g x ∂volume
  · rw [s.integral_Ioi_deriv_eq d]; /-> ⊢ 0 w ≤ -g 0 -/ simp [g]
  --> r : ℝ;  hr : 0 < r
  --> ⊢ deriv g r ≤ (r, w).1 ^ 2 * (e * gs u ((r, w).1 • om (r, w).2) + (1 / (4 * e) - cu ((r, w).1 • om (r, w).2)) * u ((r, w).1 • om (r, w).2) ^ 2)
  rw [((((hasDerivAt_id' r).fun_pow 2).fun_mul ((rayd c (om w) r).fun_pow 2)).div_const (-2)).deriv]
  --> ⊢ (↑2 * r ^ (2 - 1) * 1 * u (r • om w) ^ 2 + r ^ 2 * (↑2 * u (r • om w) ^ (2 - 1) * (fderiv ℝ u (r • om w)) (om w))) / -2 ≤ …
  simp only [cu, rom hr]
  --> ⊢ … ≤ r ^ 2 * (e * gs u (r • om w) + (1 / (4 * e) - 1 / r) * u (r • om w) ^ 2)
  grw [← gs_ge u _ w]
  --> ⊢ … ≤ r ^ 2 * (e * (fderiv ℝ u (r • om w)) (om w) ^ 2 + …)
  rw [← sub_nonneg]
  --> ⊢ 0 ≤ … - (↑2 * r ^ (2 - 1) * 1 * u (r • om w) ^ 2 + r ^ 2 * (↑2 * u (r • om w) ^ (2 - 1) * (fderiv ℝ u (r • om w)) (om w))) / -2
  refine (by positivity : 0 ≤ r^2*e*(fderiv ℝ u (r • om w) (om w) + u (r • om w)/(2*e))^2).trans_eq ?_
  --> ⊢ r ^ 2 * e * ((fderiv ℝ u (r • om w)) (om w) + u (r • om w) / (2 * e)) ^ 2 = …
  norm_num; field_simp; /-> ⊢ r * (e * (fderiv ℝ u (r • om w)) (om w) * 2 + u (r • om w)) ^ 2 * 4 = 2 ^ 2 * (r * e ^ 2 * (fderiv ℝ u (r • om w)) (om w) ^ 2 * 4 + u (r • om w) ^ 2 * (r - e * 4) - -(e * u (r • om w) * 4 * (u (r • om w) + r * (fderiv ℝ u (r • om w)) (om w)))) -/ ring
lemma hardy {u : Space → ℝ} (h : Tst u) {e : ℝ} (he : 0 < e) (c : Space) : 0 ≤ ∫ z, (e*gs u z + (1/(4*e) - cu (z-c))*u z^2) := by
  rw [← integral_add_right_eq_self _ c]
  --> ⊢ 0 ≤ ∫ (x : Space), e * gs u (x + c) + (1 / (4 * e) - cu (x + c - c)) * u (x + c) ^ 2 ∂volume
  simpa only [gs, fderiv_comp_add_right, add_sub_cancel_right] using hardy0 (h.sh c) he
abbrev X := Fin 34 → Space
abbrev Y := Fin 33 → Space
def ins (i : Fin 34) (z : Space) (y : Y) : X := i.insertNth z y
def rm (i : Fin 34) (x : X) : Y := fun j => x (i.succAbove j)
@[simp] lemma ins_i (i z y) : ins i z y i = z := by simp [ins]
@[simp] lemma ins_j (i z y j) : ins i z y (i.succAbove j) = y j := by simp [ins]
@[simp] lemma rm_ins (i z y) : rm i (ins i z y) = y := by funext j; /-> j : Fin 33  ⊢ rm i (ins i z y) j = y j -/ simp [rm]
lemma ins_rm (i z x) : ins i z (rm i x) = Function.update x i z := Fin.insertNth_removeNth (α := fun _ : Fin 34 => Space) i z x
@[simp] lemma up_ins (i z w y) : Function.update (ins i z y) i w = ins i w y := by rw [← ins_rm, rm_ins]
@[fun_prop] lemma rm_c (i) : Continuous (rm i) := by unfold rm; /-> ⊢ Continuous fun x j => x (i.succAbove j) -/ fun_prop
@[fun_prop] lemma ins_c (i) : Continuous fun p : Space × Y => ins i p.1 p.2 := by unfold ins; /-> ⊢ Continuous fun p => i.insertNth p.1 p.2 -/ fun_prop
lemma slc {f : X → ℝ} (h : Integrable f) (i) : Integrable (fun p : Space × Y => f (ins i p.1 p.2)) (volume.prod volume) ∧ ∫ x, f x = ∫ p : Space × Y, f (ins i p.1 p.2) ∂volume.prod volume := by
  have := (volume_preserving_piFinSuccAbove (fun _ : Fin 34 => Space) i).symm
  --> this : MeasurePreserving (⇑(MeasurableEquiv.piFinSuccAbove (fun x => Space) i).symm) volume volume
  exact ⟨this.integrable_comp_of_integrable h, (this.integral_comp' f).symm⟩
lemma sle {f : X → ℝ} (h : Integrable f) (i) : ∫ x, f x = ∫ y, ∫ z, f (ins i z y) := (slc h i).2.trans (integral_prod_symm _ (slc h i).1)
lemma LI.sl {g : Space → ℝ} (h : LI g) (m : Measurable g) (i) {c : Y → Space} (hc : Continuous c) : LI fun x : X => g (x i - c (rm i x)) := by
  intro K k
  --> K : Set X;  k : IsCompact K  ⊢ Integrable (fun x => g (x i - c (rm i x))) (volume.restrict K)
  have a := k.image (f := fun x : X => x i - c (rm i x)) (by fun_prop)
  --> a : IsCompact ((fun x => x i - c (rm i x)) '' K)
  have b := k.image (rm_c i)
  --> b : IsCompact (rm i '' K)
  have key (G : Space → ℝ) (H : Y → ℝ) (mg : Measurable G) (mh : Measurable H) (ig : Integrable G) (ih : Integrable H) : Integrable fun x : X => G (x i-c (rm i x))*H (rm i x) := by
    refine (volume_preserving_piFinSuccAbove (fun _ : Fin 34 => Space) i).integrable_comp_of_integrable (g := fun p : Space × Y => G (p.1-c p.2)*H p.2) ?_
    --> ⊢ Integrable (fun p => G (p.1 - c p.2) * H p.2) volume
    rw [Measure.volume_eq_prod, integrable_prod_iff' (Measurable.aestronglyMeasurable (by fun_prop))]
    --> ⊢ (∀ᵐ (y : Y), Integrable (fun x => G ((x, y).1 - c (x, y).2) * H (x, y).2) volume) ∧ Integrable (fun y => ∫ (x : Space), ‖G ((x, y).1 - c (x, y).2) * H (x, y).2‖) volume
    refine ⟨.of_forall fun y => (ig.comp_sub_right (c y)).mul_const (H y), ?_⟩
    --> ⊢ Integrable (fun y => ∫ (x : Space), ‖G ((x, y).1 - c (x, y).2) * H (x, y).2‖) volume
    simp only [norm_mul, integral_mul_const, integral_sub_right_eq_self (fun z => ‖G z‖)]
    --> ⊢ Integrable (fun y => (∫ (x : Space), ‖G x‖ ∂volume) * ‖H y‖) volume
    exact ih.norm.const_mul _
  refine (key _ _ (m.indicator a.measurableSet) (measurable_const.indicator b.measurableSet) (IntegrableOn.integrable_indicator (h _ a) a.measurableSet) (IntegrableOn.integrable_indicator (LI.k 1 _ b) b.measurableSet)).integrableOn.congr_fun (fun x hx => ?_) k.measurableSet
  --> x : X;  hx : x ∈ K
  --> ⊢ (fun x => ((fun x => x i - c (rm i x)) '' K).indicator g (x i - c (rm i x)) * (rm i '' K).indicator (fun x => 1) (rm i x)) x = g (x i - c (rm i x))
  dsimp only
  --> ⊢ … = g (x i - c (rm i x))
  rw [indicator_of_mem (by exact ⟨x, hx, rfl⟩), indicator_of_mem (by exact ⟨x, hx, rfl⟩), mul_one]
@[fun_prop] lemma cu_m : Measurable cu := by unfold cu; fun_prop
lemma LI.at {g : Space → ℝ} (h : LI g) (m : Measurable g) (i) : LI fun x : X => g (x i) := by
  simpa using h.sl m i (continuous_const (y := 0))
def DD (ψ : X → ℝ) (x : X) (i : Fin 34) (k : Fin 3) := fderiv ℝ ψ x (Pi.single i (ee k))
variable {ψ : X → ℝ}
lemma Tst.cd (h : Tst ψ) (i k) : Continuous fun x => DD ψ x i k := h.c1.clm_apply continuous_const
lemma Tst.sl (h : Tst ψ) (i y) : Tst fun z => ψ (ins i z y) := by
  obtain ⟨R, -, b⟩ := h.b
  --> R : ℝ;  b : ∀ (x : X), ψ x ≠ 0 → ‖x‖ ≤ R
  refine ⟨?_, hcs R fun z n => by simpa using (norm_le_pi_norm _ i).trans (b _ n)⟩
  --> ⊢ ContDiff ℝ ↑⊤ fun z => ψ (ins i z y)
  simpa only [Function.comp_def, up_ins] using h.1.comp (contDiff_update (𝕜 := ℝ) _ (ins i 0 y) i)
lemma Tst.sd (h : Tst ψ) (i y z k) : fderiv ℝ (fun z => ψ (ins i z y)) z (ee k) = DD ψ (ins i z y) i k := by
  have := ((h.d _).comp z (hasFDerivAt_update (𝕜 := ℝ) (i := i) (ins i 0 y) z)).fderiv
  --> this : fderiv ℝ (ψ ∘ Function.update (ins i 0 y) i) z = fderiv ℝ ψ (Function.update (ins i 0 y) i z) ∘SL ContinuousLinearMap.pi (Pi.single i (ContinuousLinearMap.id ℝ Space))
  simp only [Function.comp_def, up_ins] at this
  --> this : fderiv ℝ (fun x => ψ (ins i x y)) z = fderiv ℝ ψ (ins i z y) ∘SL …
  rw [this, DD, ContinuousLinearMap.comp_apply]; congr 1; funext j
  --> j : Fin 34
  --> ⊢ (ContinuousLinearMap.pi (Pi.single i (ContinuousLinearMap.id ℝ Space))) (ee k) j = Pi.single i (ee k) j
  by_cases e : j = i
  --> e : j = i
  · subst e; /-> this : fderiv ℝ (fun x => ψ (ins j x y)) z = fderiv ℝ ψ (ins j z y) ∘SL ContinuousLinearMap.pi (Pi.single j (ContinuousLinearMap.id ℝ Space))  ⊢ (ContinuousLinearMap.pi (Pi.single j (ContinuousLinearMap.id ℝ Space))) (ee k) j = Pi.single j (ee k) j -/ simp
  --> e : ¬j = i
  · simp [e]
def kin (ψ : X → ℝ) (x : X) := ∑ i, ∑ k, DD ψ x i k^2
lemma kin0 (ψ x) : 0 ≤ kin ψ x := by unfold kin; positivity
lemma Tst.k (h : Tst ψ) : Integrable (kin ψ) := by
  have := h.cd
  --> this : ∀ (i : Fin 34) (k : Fin 3), Continuous fun x => DD ψ x i k
  exact h.i (Continuous.li (by unfold kin; fun_prop)) (by simp +contextual [kin, DD])
def FB (W : X → ℝ) := LI W ∧ ∀ e > 0, ∃ C, ∀ ψ, Tst ψ → ∫ x, ψ x^2 = 1 → |∫ x, W x*ψ x^2| ≤ e*(∫ x, kin ψ x) + C
lemma FB.k (c : ℝ) : FB fun _ => c := ⟨.k c, fun e he => ⟨|c|, fun ψ _ n => by
  --> ⊢ |∫ (x : X), (fun x => c) x * ψ x ^ 2| ≤ (e * ∫ (x : X), kin ψ x) + |c|
  simpa [integral_const_mul, n] using mul_nonneg he.le (inn (μ := volume) (kin0 ψ))⟩⟩
lemma FB.add {V W} (h : FB V) (g : FB W) : FB fun x => V x+W x := ⟨h.1.add g.1, fun e he => by
  --> ⊢ ∃ C, ∀ (ψ : X → ℝ), Tst ψ → ∫ (x : X), ψ x ^ 2 = 1 → |∫ (x : X), (fun x => V x + W x) x * ψ x ^ 2| ≤ (e * ∫ (x : X), kin ψ x) + C
  obtain ⟨A, a⟩ := h.2 _ (half_pos he)
  --> A : ℝ
  --> a : ∀ (ψ : X → ℝ), Tst ψ → ∫ (x : X), ψ x ^ 2 = 1 → |∫ (x : X), V x * ψ x ^ 2| ≤ (e / 2 * ∫ (x : X), kin ψ x) + A
  obtain ⟨B, b⟩ := g.2 _ (half_pos he)
  --> B : ℝ
  --> b : ∀ (ψ : X → ℝ), Tst ψ → ∫ (x : X), ψ x ^ 2 = 1 → |∫ (x : X), W x * ψ x ^ 2| ≤ (e / 2 * ∫ (x : X), kin ψ x) + B
  refine ⟨A+B, fun ψ t n => ?_⟩
  --> ψ : X → ℝ;  t : Tst ψ;  n : ∫ (x : X), ψ x ^ 2 = 1
  --> ⊢ |∫ (x : X), (fun x => V x + W x) x * ψ x ^ 2| ≤ (e * ∫ (x : X), kin ψ x) + (A + B)
  simp only [add_mul]; rw [integral_add (t.w h.1) (t.w g.1)]
  --> ⊢ |(∫ (a : X), V a * ψ a ^ 2) + ∫ (a : X), W a * ψ a ^ 2| ≤ (e * ∫ (x : X), kin ψ x) + (A + B)
  exact (abs_add_le _ _).trans (by linarith [a ψ t n, b ψ t n])⟩
lemma FB.cm {V} (h : FB V) (c : ℝ) : FB fun x => c*V x := by
  by_cases z : c = 0
  --> z : c = 0
  · simpa [z] using FB.k 0
  --> z : ¬c = 0
  refine ⟨h.1.cm c, fun e he => ?_⟩
  --> e : ℝ;  he : e > 0
  --> ⊢ ∃ C, ∀ (ψ : X → ℝ), Tst ψ → ∫ (x : X), ψ x ^ 2 = 1 → |∫ (x : X), (fun x => c * V x) x * ψ x ^ 2| ≤ (e * ∫ (x : X), kin ψ x) + C
  obtain ⟨A, a⟩ := h.2 (e/|c|) (by positivity)
  --> A : ℝ
  --> a : ∀ (ψ : X → ℝ), Tst ψ → ∫ (x : X), ψ x ^ 2 = 1 → |∫ (x : X), V x * ψ x ^ 2| ≤ (e / |c| * ∫ (x : X), kin ψ x) + A
  refine ⟨|c| * A, fun ψ t n => ?_⟩
  --> ψ : X → ℝ;  t : Tst ψ;  n : ∫ (x : X), ψ x ^ 2 = 1
  --> ⊢ |∫ (x : X), (fun x => c * V x) x * ψ x ^ 2| ≤ (e * ∫ (x : X), kin ψ x) + |c| * A
  simp only [mul_assoc, integral_const_mul, abs_mul]
  --> ⊢ |c| * |∫ (a : X), V a * ψ a ^ 2| ≤ (e * ∫ (x : X), kin ψ x) + |c| * A
  grw [a ψ t n]; apply le_of_eq; /-> ⊢ |c| * ((e / |c| * ∫ (x : X), kin ψ x) + A) = (e * ∫ (x : X), kin ψ x) + |c| * A -/ field_simp
lemma FB.sum {ι} {s : Finset ι} {W : ι → X → ℝ} (h : ∀ i, FB (W i)) : FB fun x => ∑ i ∈ s, W i x := by
  induction s using Finset.cons_induction with
  --> ⊢ FB fun x => ∑ i ∈ ∅, W i x
  | empty => simpa using FB.k 0
  --> a : ι;  n : a ∉ s;  ih : FB fun x => ∑ i ∈ s, W i x  ⊢ FB fun x => ∑ i ∈ Finset.cons a s n, W i x
  | cons a s n ih => simpa only [Finset.sum_cons] using (h a).add ih
lemma FB.sl (i) {c : Y → Space} (hc : Continuous c) : FB fun x : X => cu (x i - c (rm i x)) := by
  have l := li_cu.sl cu_m i hc
  --> l : LI fun x => cu (x i - c (rm i x))
  refine ⟨l, fun e he => ⟨1/(4*e), fun ψ t n => ?_⟩⟩
  --> e : ℝ;  he : e > 0;  ψ : X → ℝ;  t : Tst ψ;  n : ∫ (x : X), ψ x ^ 2 = 1
  --> ⊢ |∫ (x : X), (fun x => cu (x i - c (rm i x))) x * ψ x ^ 2| ≤ (e * ∫ (x : X), kin ψ x) + 1 / (4 * e)
  have cd := t.cd
  --> cd : ∀ (i : Fin 34) (k : Fin 3), Continuous fun x => DD ψ x i k
  have k : Integrable fun x => ∑ k, DD ψ x i k^2 := t.i (Continuous.li (by fun_prop)) (by simp +contextual [DD])
  have w := t.w ((LI.k (1/(4*e))).sub l)
  --> w : Integrable (fun x => (1 / (4 * e) - cu (x i - c (rm i x))) * ψ x ^ 2) volume
  have := (sle ((k.const_mul e).fun_add w) i).ge.trans' (inn fun y => by simpa only [gs, t.sd, ins_i, rm_ins] using hardy (t.sl i y) he (c y))
  --> this : 0 ≤ ∫ (x : X), e * ∑ k, DD ψ x i k ^ 2 + (1 / (4 * e) - cu (x i - c (rm i x))) * ψ x ^ 2
  rw [integral_add (k.const_mul e) w] at this
  --> this : 0 ≤ (∫ (a : X), e * ∑ k, DD ψ a i k ^ 2) + ∫ (a : X), (1 / (4 * e) - cu (a i - c (rm i a))) * ψ a ^ 2
  simp only [sub_mul] at this
  --> this : 0 ≤ (∫ (a : X), e * ∑ k, DD ψ a i k ^ 2) + ∫ (a : X), 1 / (4 * e) * ψ a ^ 2 - cu (a i - c (rm i a)) * ψ a ^ 2
  rw [integral_sub (t.n.const_mul _) (t.w l), integral_const_mul, integral_const_mul, n] at this
  --> this : 0 ≤ (e * ∫ (a : X), ∑ k, DD ψ a i k ^ 2) + (1 / (4 * e) * 1 - ∫ (a : X), cu (a i - c (rm i a)) * ψ a ^ 2)
  have m := integral_mono k t.k fun x => Finset.single_le_sum (f := fun i => ∑ k, DD ψ x i k^2) (fun _ _ => by positivity) (Finset.mem_univ i)
  --> m : ∫ (x : X), ∑ k, DD ψ x i k ^ 2 ≤ ∫ (x : X), kin ψ x
  rw [abs_of_nonneg (inn fun x => mul_nonneg (cu0 _) (sq_nonneg _))]
  --> ⊢ ∫ (x : X), cu (x i - c (rm i x)) * ψ x ^ 2 ≤ (e * ∫ (x : X), kin ψ x) + 1 / (4 * e)
  nlinarith
lemma FB.en (i) (c : Space) : FB fun x : X => cu (x i-c) := FB.sl i (c := fun _ => c) continuous_const
lemma FB.ee (i j) : FB fun x : X => cu (x i-x j) := by
  by_cases e : j = i
  --> e : j = i
  · simpa [e] using FB.k _
  --> e : ¬j = i
  obtain ⟨k, rfl⟩ := Fin.exists_succAbove_eq e
  --> k : Fin 33;  e : ¬i.succAbove k = i  ⊢ FB fun x => cu (x i - x (i.succAbove k))
  exact FB.sl i (c := fun y => y k) (continuous_apply k)
def Rn (k : ℕ) : Space := !₂[Numerics.nx k, Numerics.ny k, Numerics.nz k]
def vn (z : Space) := ∑ k ∈ .range 11, -Numerics.Zc k*cu (z-Rn k)
def Vp {n} (x : Fin n → Space) := ∑ i, (∑ j, 1/2*cu (x i-x j) + vn (x i))
lemma FB.V : FB Vp := .sum fun i => .add (.sum fun j => (FB.ee i j).cm _) (.sum fun _ => (FB.en i _).cm _)
def en (c : ℝ) (ψ : X → ℝ) (x : X) := kin ψ x/2 + (Vp x+c)*ψ x^2
lemma Tst.e (h : Tst ψ) (c) : Integrable (en c ψ) := (h.k.div_const 2).add (h.w (FB.V.1.add (.k c)))
def Posi (c : ℝ) := ∀ ψ : X → ℝ, Tst ψ → Pauli 17 ψ → 0 ≤ ∫ x, en c ψ x
def sw (i j : Fin 34) : X ≃L[ℝ] X :=
  { toFun := fun x => x ∘ Equiv.swap i j, invFun := fun x => x ∘ Equiv.swap i j
    map_add' := fun _ _ => rfl, map_smul' := fun _ _ => rfl
    left_inv := fun x => by funext k; /-> k : Fin 34  ⊢ (fun x => x ∘ ⇑(Equiv.swap i j)) ((fun x => x ∘ ⇑(Equiv.swap i j)) x) k = x k -/ simp
    right_inv := fun x => by funext k; simp
    continuous_toFun := continuous_pi fun _ => continuous_apply _
    continuous_invFun := continuous_pi fun _ => continuous_apply _ }
lemma sw_a (i j x) : sw i j x = x ∘ Equiv.swap i j := rfl
lemma sw_int (i j) (f : X → ℝ) : ∫ x, f (sw i j x) = ∫ x, f x :=
  (volume_measurePreserving_piCongrLeft (fun _ : Fin 34 => Space) (Equiv.swap i j)).symm.integral_comp' f
lemma sw_en (h : Tst ψ) (i j x c) (s : ℝ) : en c (fun x => s*ψ (sw i j x)) x = s^2*en c ψ (sw i j x) := by
  have d (a k) : DD (fun x => s*ψ (sw i j x)) x a k = s*DD ψ (sw i j x) (Equiv.swap i j a) k := by
    have := (((h.d _).comp x (sw i j).hasFDerivAt).const_mul s).fderiv
    --> this : fderiv ℝ (fun y => s * (ψ ∘ ⇑(sw i j)) y) x = s • fderiv ℝ ψ ((sw i j) x) ∘SL ↑(sw i j)
    simp only [Function.comp_def] at this
    --> this : fderiv ℝ (fun y => s * ψ ((sw i j) y)) x = s • fderiv ℝ ψ ((sw i j) x) ∘SL ↑(sw i j)
    rw [DD, this]; /-> ⊢ (s • fderiv ℝ ψ ((sw i j) x) ∘SL ↑(sw i j)) (Pi.single a (ee k)) = … -/ simp [DD, sw_a, Pi.single_comp_equiv]
  have v : Vp (sw i j x) = Vp x := Fintype.sum_equiv (Equiv.swap i j) _ _ fun a => congrArg (· + _) (Fintype.sum_equiv (Equiv.swap i j) _ _ fun _ => rfl)
  simp only [en, kin, d, v, mul_pow, ← Finset.mul_sum]
  --> ⊢ (s ^ 2 * ∑ i_1, ∑ i_2, DD ψ ((sw i j) x) ((Equiv.swap i j) i_1) i_2 ^ 2) / 2 + (Vp x + c) * (s ^ 2 * ψ ((sw i j) x) ^ 2) = s ^ 2 * ((∑ i_1, ∑ k, DD ψ ((sw i j) x) i_1 k ^ 2) / 2 + (Vp x + c) * ψ ((sw i j) x) ^ 2)
  rw [Equiv.sum_comp (Equiv.swap i j) (fun a => ∑ k, DD ψ (sw i j x) a k^2)]; /-> ⊢ (s ^ 2 * ∑ i_1, ∑ k, DD ψ ((sw i j) x) i_1 k ^ 2) / 2 + … = … -/ ring
lemma Tst.sum {ι} {s : Finset ι} {W : ι → X → ℝ} (h : ∀ i, Tst (W i)) : Tst fun x => ∑ i ∈ s, W i x := by
  induction s using Finset.cons_induction with
  --> ⊢ Tst fun x => ∑ i ∈ ∅, W i x
  | empty => exact ⟨contDiff_const (c := 0), .zero⟩
  --> a : ι;  n : a ∉ s;  ih : Tst fun x => ∑ i ∈ s, W i x  ⊢ Tst fun x => ∑ i ∈ Finset.cons a s n, W i x
  | cons a s n ih => simp only [Finset.sum_cons]; /-> ⊢ Tst fun x => W a x + ∑ i ∈ s, W i x -/ exact ⟨(h a).1.add ih.1, (h a).2.add ih.2⟩
lemma anti {c} (P : Posi c) (h : Tst ψ) (i : Fin 34)
    (A : ∀ a b : Fin 34, a ≠ i → b ≠ i → a ≠ b → (a.val < 17 ↔ b.val < 17) → ∀ x, ψ (sw a b x) = -ψ x)
    (S : ∀ j ≠ i, ∀ x, ψ x ≠ 0 → ‖x j‖+1 ≤ ‖x i‖) : 0 ≤ ∫ x, en c ψ x := by
  let s (j : Fin 34) : ℝ := if j = i then 1 else if (j.val < 17 ↔ i.val < 17) then -1 else 0
  have t (j) : Tst fun x => s j*ψ (sw i j x) := ⟨contDiff_const.mul (h.1.comp (sw i j).contDiff), (h.2.comp_homeomorph (sw i j).toHomeomorph).mul_left⟩
  have k1 (b : Fin 34) (n : b ≠ i) (e : b.val < 17 ↔ i.val < 17) (x j) : s j*ψ (sw i j (x ∘ Equiv.swap i b)) = -(s (Equiv.swap i b j)*ψ (sw i (Equiv.swap i b j) x)) := by
    by_cases p : j = i
    --> p : j = i
    · simp [p, s, n, e, sw_a]
    --> p : ¬j = i
    by_cases q : j = b
    --> q : j = b
    · simp [q, s, n, e, sw_a, Function.comp_def]
    --> q : ¬j = b
    rw [Equiv.swap_apply_of_ne_of_ne p q]
    --> ⊢ s j * ψ ((sw i j) (x ∘ ⇑(Equiv.swap i b))) = -(s j * ψ ((sw i j) x))
    by_cases r : j.val < 17 ↔ i.val < 17
    --> r : ↑j < 17 ↔ ↑i < 17
    · rw [← mul_neg, ← A j b p n q (r.trans e.symm)]; congr 2; funext k
      --> k : Fin 34  ⊢ (sw i j) (x ∘ ⇑(Equiv.swap i b)) k = (sw j b) ((sw i j) x) k
      simp only [sw_a, Function.comp, Equiv.swap_apply_def]; congr 1; clear * - p q n; /-> ⊢ (if (if k = i then j else if k = j then i else k) = i then b else if (if k = i then j else if k = j then i else k) = b then i else if k = i then j else if k = j then i else k) = if (if k = j then b else if k = b then j else k) = i then j else if (if k = j then b else if k = b then j else k) = j then i else if k = j then b else if k = b then j else k -/ grind
    --> r : ¬(↑j < 17 ↔ ↑i < 17)
    · simp [s, p, r]
  have p := P _ (Tst.sum (s := .univ) t) fun a b n e x => by
    --> a b : Fin 34;  n : a ≠ b;  e : ↑a < 17 ↔ ↑b < 17;  x : Fin 34 → Space
    --> ⊢ ∑ i_1, s i_1 * ψ ((sw i i_1) (x ∘ ⇑(Equiv.swap a b))) = -∑ i_1, s i_1 * ψ ((sw i i_1) x)
    rw [← Finset.sum_neg_distrib]
    --> ⊢ ∑ i_1, s i_1 * ψ ((sw i i_1) (x ∘ ⇑(Equiv.swap a b))) = ∑ x_1, -(s x_1 * ψ ((sw i x_1) x))
    refine Fintype.sum_equiv (Equiv.swap a b) _ _ fun j => ?_
    --> j : Fin 34
    --> ⊢ s j * ψ ((sw i j) (x ∘ ⇑(Equiv.swap a b))) = -(s ((Equiv.swap a b) j) * ψ ((sw i ((Equiv.swap a b) j)) x))
    by_cases p : a = i
    --> p : a = i
    · rw [p] at n e ⊢; /-> n : i ≠ b;  e : ↑i < 17 ↔ ↑b < 17  ⊢ s j * ψ ((sw i j) (x ∘ ⇑(Equiv.swap i b))) = -(s ((Equiv.swap i b) j) * ψ ((sw i ((Equiv.swap i b) j)) x)) -/ exact k1 b n.symm e.symm x j
    --> p : ¬a = i
    by_cases q : b = i
    --> q : b = i
    · rw [q] at n e ⊢; rw [Equiv.swap_comm]; /-> n : a ≠ i;  e : ↑a < 17 ↔ ↑i < 17  ⊢ s j * ψ ((sw i j) (x ∘ ⇑(Equiv.swap i a))) = -(s ((Equiv.swap i a) j) * ψ ((sw i ((Equiv.swap i a) j)) x)) -/ exact k1 a n e x j
    --> q : ¬b = i
    rw [← mul_neg, ← A a b p q n e]; congr 1
    --> ⊢ s j = s ((Equiv.swap a b) j)
    · simp only [s, Equiv.swap_apply_def]; clear * - p q e; /-> ⊢ (if j = i then 1 else if ↑j < 17 ↔ ↑i < 17 then -1 else 0) = if (if j = a then b else if j = b then a else j) = i then 1 else if ↑(if j = a then b else if j = b then a else j) < 17 ↔ ↑i < 17 then -1 else 0 -/ grind
    --> ⊢ ψ ((sw i j) (x ∘ ⇑(Equiv.swap a b))) = ψ ((sw a b) ((sw i ((Equiv.swap a b) j)) x))
    congr 1; funext k
    --> k : Fin 34  ⊢ (sw i j) (x ∘ ⇑(Equiv.swap a b)) k = (sw a b) ((sw i ((Equiv.swap a b) j)) x) k
    simp only [sw_a, Function.comp]; congr 1
    --> ⊢ (Equiv.swap a b) ((Equiv.swap i j) k) = (Equiv.swap i ((Equiv.swap a b) j)) ((Equiv.swap a b) k)
    rw [← (Equiv.swap a b).injective.swap_apply, Equiv.swap_apply_of_ne_of_ne (Ne.symm p) (Ne.symm q)]
  --> p : 0 ≤ ∫ (x : X), en c (fun x => ∑ i_1, s i_1 * ψ ((sw i i_1) x)) x
  have S' (x j k) (n : k ≠ j) (m : sw i j x ∈ tsupport ψ) : ‖x k‖+1 ≤ ‖x j‖ := by
    have := closure_minimal (t := {x : X | ‖x (Equiv.swap i j k)‖+1 ≤ ‖x i‖}) (S _ (by simpa [Equiv.swap_apply_eq_iff] using n)) (isClosed_le (by fun_prop) (by fun_prop)) m
    --> this : (sw i j) x ∈ {x | ‖x ((Equiv.swap i j) k)‖ + 1 ≤ ‖x i‖}
    simpa [sw_a] using this
  have e (x) : en c (fun x => ∑ j, s j*ψ (sw i j x)) x = ∑ j, s j^2*en c ψ (sw i j x) := by
    obtain ⟨j, hj⟩ := Finite.exists_max fun j => ‖x j‖
    --> j : Fin 34;  hj : ∀ (x_1 : Fin 34), ‖x x_1‖ ≤ ‖x j‖
    have n (k) (n : k ≠ j) : sw i k x ∉ tsupport ψ := fun m => by linarith [S' x k j n.symm m, hj k]
    have : ∀ k, ∀ᶠ y in 𝓝 x, k ≠ j → ψ (sw i k y) = 0 := fun k => eventually_imp_distrib_left.2 fun m => (sw i k).continuous.continuousAt.eventually (notMem_tsupport_iff_eventuallyEq.1 (n k m))
    have : (fun x => ∑ j, s j*ψ (sw i j x)) =ᶠ[𝓝 x] fun x => s j*ψ (sw i j x) := (eventually_all.2 this).mono fun y hy => Fintype.sum_eq_single j fun k m => by simp [hy k m]
    rw [Fintype.sum_eq_single j, ← sw_en h]
    --> ⊢ en c (fun x => ∑ j, s j * ψ ((sw i j) x)) x = en c (fun x => s j * ψ ((sw i j) x)) x
    · simp only [en, kin, DD, this.fderiv_eq, this.eq_of_nhds]
    --> ⊢ ∀ (x_1 : Fin 34), x_1 ≠ j → s x_1 ^ 2 * en c ψ ((sw i x_1) x) = 0
    intro k m
    --> k : Fin 34;  m : k ≠ j  ⊢ s k ^ 2 * en c ψ ((sw i k) x) = 0
    rw [h.s (f := en c ψ) (by simp +contextual [en, kin, DD]) _ (n k m), mul_zero]
  simp only [e] at p
  --> p : 0 ≤ ∫ (x : X), ∑ j, s j ^ 2 * en c ψ ((sw i j) x)
  rw [integral_finset_sum _ fun j _ => by simpa only [← sw_en h] using (t j).e c] at p
  --> p : 0 ≤ ∑ i_1, ∫ (a : X), s i_1 ^ 2 * en c ψ ((sw i i_1) a)
  simp only [integral_const_mul, sw_int, ← Finset.sum_mul] at p
  --> p : 0 ≤ (∑ i, s i ^ 2) * ∫ (x : X), en c ψ x
  exact nonneg_of_mul_nonneg_right p (Finset.sum_pos' (fun _ _ => sq_nonneg _) ⟨i, by simp [s]⟩)
def rest (c : ℝ) (ψ : X → ℝ) (i : Fin 34) (x : X) := (∑ j, ∑ k, DD ψ x (i.succAbove j) k^2)/2 + (Vp (rm i x)+c)*ψ x^2
lemma en_rest (c ψ i x) : rest c ψ i x = en c ψ x - ((∑ k, DD ψ x i k^2)/2 + (vn (x i) + ∑ j, cu (x i-x j))*ψ x^2) := by
  have s (j) : cu (x (i.succAbove j)-x i) = cu (x i-x (i.succAbove j)) := by rw [cu, cu, norm_sub_rev]
  have z : cu 0 = 0 := by simp [cu]
  simp only [rest, en, kin, Vp, rm, Fin.sum_univ_succAbove _ i, Finset.sum_add_distrib, s, sub_self, z, ← Finset.mul_sum]; ring
lemma Tst.r (h : Tst ψ) (c i) : Integrable (rest c ψ i) := by
  have := h.cd
  --> this : ∀ (i : Fin 34) (k : Fin 3), Continuous fun x => DD ψ x i k
  rw [funext (en_rest c ψ i)]
  --> ⊢ Integrable (fun x => en c ψ x - ((∑ k, DD ψ x i k ^ 2) / 2 + (vn (x i) + ∑ j, cu (x i - x j)) * ψ x ^ 2)) volume
  exact (h.e c).sub ((h.i (Continuous.li (by fun_prop)) (by simp +contextual [DD])).fun_add (h.w (.add (.sum fun _ => (FB.en i _).1.cm _) (.sum fun j => (FB.ee i j).1))))
lemma bump : ∃ C : ℝ, ∀ L ≥ (1:ℝ), ∃ b : Space → ℝ, Tst b ∧ (∀ z, b z ≠ 0 → 2*L ≤ ‖z‖) ∧ 0 < ∫ z, b z^2 ∧ ∫ z, gs b z = C*L⁻¹^2*∫ z, b z^2 := by
  let f : ContDiffBump ((4:ℝ) • ee 0) := ⟨1, 2, one_pos, one_lt_two⟩
  have t : Tst f := ⟨f.contDiff, f.hasCompactSupport⟩
  have p : 0 < ∫ z, f z^2 := integral_pos_of_integrable_nonneg_nonzero (x := (4:ℝ) • ee 0) (t.c.pow 2) t.n (fun _ => sq_nonneg _) (by rw [f.one_of_mem_closedBall (by simp [f])]; /-> ⊢ 1 ^ 2 ≠ 0 -/ simp)
  refine ⟨(∫ z, gs f z)/∫ z, f z^2, fun L hL => ?_⟩
  --> L : ℝ;  hL : L ≥ 1
  --> ⊢ ∃ b, Tst b ∧ … ∧ 0 < ∫ (z : Space), b z ^ 2 ∧ ∫ (z : Space), gs b z = ((∫ (z : Space), gs (↑f) z) / ∫ (z : Space), ↑f z ^ 2) * L⁻¹ ^ 2 * ∫ (z : Space), b z ^ 2
  have l : 0 < L := by linarith
  have I (g : Space → ℝ) := Measure.integral_comp_inv_smul_of_nonneg volume g l.le
  --> I : ∀ (g : Space → ℝ), ∫ (x : Space), g (L⁻¹ • x) = L ^ Module.finrank ℝ Space • ∫ (x : Space), g x
  refine ⟨fun z => f (L⁻¹ • z), ⟨t.1.comp (by fun_prop), t.2.comp_smul (by positivity)⟩, fun z n => ?_, ?_, ?_⟩
  --> z : Space;  n : (fun z => ↑f (L⁻¹ • z)) z ≠ 0  ⊢ 2 * L ≤ ‖z‖
  · have a : L⁻¹ • z ∈ Function.support f := n
    rw [f.support_eq, mem_ball_iff_norm'] at a
    --> a : ‖4 • ee 0 - L⁻¹ • z‖ < f.rOut
    have := (norm_sub_norm_le _ _).trans_lt a
    --> this : ‖4 • ee 0‖ - ‖L⁻¹ • z‖ < f.rOut
    simp [norm_smul, ee, f, abs_of_pos l] at this
    --> this : 4 - L⁻¹ * ‖z‖ < 2
    field_simp at this; /-> this : 4 * L - ‖z‖ < L * 2 -/ linarith
  --> ⊢ 0 < ∫ (z : Space), (fun z => ↑f (L⁻¹ • z)) z ^ 2
  · rw [I (fun z => f z^2), smul_eq_mul]; /-> ⊢ 0 < L ^ Module.finrank ℝ Space * ∫ (x : Space), ↑f x ^ 2 -/ positivity
  --> ⊢ ∫ (z : Space), gs (fun z => ↑f (L⁻¹ • z)) z = … * ∫ (z : Space), (fun z => ↑f (L⁻¹ • z)) z ^ 2
  have g (z) : gs (fun z => f (L⁻¹ • z)) z = L⁻¹^2*gs f (L⁻¹ • z) := by simp [gs, fderiv_comp_smul, mul_pow, Finset.mul_sum]
  simp only [g, integral_const_mul, I (fun z => f z^2), I (gs f), smul_eq_mul]; /-> ⊢ L⁻¹ ^ 2 * (L ^ Module.finrank ℝ Space * ∫ (x : Space), gs (↑f) x) = ((∫ (x : Space), gs (↑f) x) / ∫ (z : Space), ↑f z ^ 2) * L⁻¹ ^ 2 * (L ^ Module.finrank ℝ Space * ∫ (z : Space), ↑f z ^ 2) -/ field_simp
lemma Z0 (k) : 0 ≤ Numerics.Zc k := by
  unfold Numerics.Zc; repeat' apply ite_nonneg
  --> ⊢ 0 ≤ 6.0
  all_goals norm_num
lemma remov {c} (P : Posi c) (h : Tst ψ) (A : Pauli 17 ψ) (i z) (ir : Integrable fun y => rest c ψ i (ins i z y)) (ip : Integrable fun y => ψ (ins i z y)^2) : 0 ≤ ∫ y, rest c ψ i (ins i z y) := by
  obtain ⟨C, hC⟩ := bump
  --> C : ℝ
  --> hC : ∀ L ≥ 1, ∃ b, Tst b ∧ (∀ (z : Space), b z ≠ 0 → 2 * L ≤ ‖z‖) ∧ 0 < ∫ (z : Space), b z ^ 2 ∧ ∫ (z : Space), gs b z = C * L⁻¹ ^ 2 * ∫ (z : Space), b z ^ 2
  obtain ⟨R, R0, hR⟩ := h.b
  --> R : ℝ;  R0 : R > 0;  hR : ∀ (x : X), ψ x ≠ 0 → ‖x‖ ≤ R
  have T := ((by fun_prop : Continuous fun t : ℝ => (∫ y, rest c ψ i (ins i z y)) + (C*t^2/2+33*t)*∫ y, ψ (ins i z y)^2).tendsto 0).comp tendsto_inv_atTop_zero
  --> T : Tendsto ((fun t => (∫ (y : Y), rest c ψ i (ins i z y)) + (C * t ^ 2 / 2 + 33 * t) * ∫ (y : Y), ψ (ins i z y) ^ 2) ∘ fun r => r⁻¹) atTop (𝓝 ((∫ (y : Y), rest c ψ i (ins i z y)) + (C * 0 ^ 2 / 2 + 33 * 0) * ∫ (y : Y), ψ (ins i z y) ^ 2))
  refine (ge_of_tendsto T ?_).trans_eq (by simp)
  --> ⊢ ∀ᶠ (c_1 : ℝ) in atTop, 0 ≤ ((fun t => (∫ (y : Y), rest c ψ i (ins i z y)) + (C * t ^ 2 / 2 + 33 * t) * ∫ (y : Y), ψ (ins i z y) ^ 2) ∘ fun r => r⁻¹) c_1
  filter_upwards [eventually_ge_atTop 1, eventually_ge_atTop R] with L l1 l2
  --> L : ℝ;  l1 : 1 ≤ L;  l2 : R ≤ L
  --> ⊢ 0 ≤ ((fun t => (∫ (y : Y), rest c ψ i (ins i z y)) + (C * t ^ 2 / 2 + 33 * t) * ∫ (y : Y), ψ (ins i z y) ^ 2) ∘ fun r => r⁻¹) L
  obtain ⟨b, tb, sb, pb, gb⟩ := hC L l1
  --> b : Space → ℝ;  tb : Tst b;  sb : ∀ (z : Space), b z ≠ 0 → 2 * L ≤ ‖z‖
  --> pb : 0 < ∫ (z : Space), b z ^ 2;  gb : ∫ (z : Space), gs b z = C * L⁻¹ ^ 2 * ∫ (z : Space), b z ^ 2
  obtain ⟨Q, -, hQ⟩ := tb.b
  --> Q : ℝ;  hQ : ∀ (x : Space), b x ≠ 0 → ‖x‖ ≤ Q
  let M : X →L[ℝ] X := .pi fun j => if j = i then 0 else .proj j
  have up (x : X) : Function.update x i z = M x + Pi.single i z := by
    funext j; /-> j : Fin 34  ⊢ Function.update x i z j = (M x + Pi.single i z) j -/ by_cases e : j = i <;> simp [M, e]
  let θ (x : X) := b (x i)*ψ (Function.update x i z)
  have sj (x : X) (n : ψ (Function.update x i z) ≠ 0) (j) (e : j ≠ i) : ‖x j‖ ≤ R := by simpa [e] using (norm_le_pi_norm _ j).trans (hR _ n)
  have t : Tst θ := by
    constructor
    --> ⊢ ContDiff ℝ (↑⊤) θ
    · have := h.1; have := tb.1; simp only [θ, up]; /-> this✝ : ContDiff ℝ (↑⊤) ψ;  this : ContDiff ℝ (↑⊤) b  ⊢ ContDiff ℝ ↑⊤ fun x => b (x i) * ψ (M x + Pi.single i z) -/ fun_prop
    --> ⊢ HasCompactSupport θ
    refine hcs (max R Q) fun x n => (pi_norm_le_iff_of_nonneg (by positivity)).2 fun j => ?_
    --> x : X;  n : θ x ≠ 0;  j : Fin 34  ⊢ ‖x j‖ ≤ max R Q
    by_cases e : j = i
    --> e : j = i
    · exact le_max_of_le_right (e ▸ hQ _ (left_ne_zero_of_mul n))
    --> e : ¬j = i
    · exact le_max_of_le_left (sj x (right_ne_zero_of_mul n) j e)
  have p := anti P t i (fun a d p q n e x => by
    --> a d : Fin 34;  p : a ≠ i;  q : d ≠ i;  n : a ≠ d;  e : ↑a < 17 ↔ ↑d < 17;  x : X
    --> ⊢ θ ((sw a d) x) = -θ x
    simp only [θ, sw_a]
    --> ⊢ b ((x ∘ ⇑(Equiv.swap a d)) i) * ψ (Function.update (x ∘ ⇑(Equiv.swap a d)) i z) = -(b (x i) * ψ (Function.update x i z))
    rw [← mul_neg, ← A a d n e, Function.update_comp_equiv]
    --> ⊢ … = b (x i) * ψ (Function.update (x ∘ ⇑(Equiv.swap a d)) ((Equiv.symm (Equiv.swap a d)) i) z)
    simp [Equiv.swap_apply_of_ne_of_ne p.symm q.symm]) (fun j e x n => by linarith [sj x (right_ne_zero_of_mul n) j e, sb _ (left_ne_zero_of_mul n)])
  --> p : 0 ≤ ∫ (x : X), en c θ x
  have d (x v : X) : fderiv ℝ θ x v = b (x i)*fderiv ℝ ψ (Function.update x i z) (M v) + ψ (Function.update x i z)*fderiv ℝ b (x i) (v i) := by
    have := (((tb.d _).comp x (hasFDerivAt_apply (𝕜 := ℝ) i x)).fun_mul ((h.d _).comp x (M.hasFDerivAt.add_const (Pi.single i z)))).fderiv
    --> this : fderiv ℝ (fun i_1 => (b ∘ fun f => f i) i_1 * (ψ ∘ fun x => M x + Pi.single i z) i_1) x = (b ∘ fun f => f i) x • fderiv ℝ ψ (M x + Pi.single i z) ∘SL M + (ψ ∘ fun x => M x + Pi.single i z) x • fderiv ℝ b (x i) ∘SL ContinuousLinearMap.proj i
    simp only [Function.comp_def] at this
    --> this : fderiv ℝ (fun i_1 => b (i_1 i) * ψ (M i_1 + Pi.single i z)) x = b (x i) • … + ψ (M x + Pi.single i z) • …
    simp only [θ, up, this]; /-> ⊢ (b (x i) • fderiv ℝ ψ (M x + Pi.single i z) ∘SL M + ψ (M x + Pi.single i z) • fderiv ℝ b (x i) ∘SL ContinuousLinearMap.proj i) v = b (x i) * (fderiv ℝ ψ (M x + Pi.single i z)) (M v) + ψ (M x + Pi.single i z) * (fderiv ℝ b (x i)) (v i) -/ rfl
  have m1 (v) : M (Pi.single i v) = 0 := by funext j; /-> j : Fin 34  ⊢ M (Pi.single i v) j = 0 j -/ by_cases e : j = i <;> simp [M, e]
  have m2 (k v) : M (Pi.single (i.succAbove k) v) = Pi.single (i.succAbove k) v := by funext j; /-> j : Fin 34  ⊢ M (Pi.single (i.succAbove k) v) j = Pi.single (i.succAbove k) v j -/ by_cases e : j = i <;> simp [M, e]
  have i1 := tb.n.mul_prod ir
  --> i1 : Integrable (fun z_1 => b z_1.1 ^ 2 * rest c ψ i (ins i z z_1.2)) (volume.prod volume)
  have i2 := ((tb.g.div_const 2).fun_add (tb.n.const_mul (33*L⁻¹))).mul_prod ip
  --> i2 : Integrable (fun z_1 => (gs b z_1.1 / 2 + 33 * L⁻¹ * b z_1.1 ^ 2) * ψ (ins i z z_1.2) ^ 2) (volume.prod volume)
  rw [(slc (t.e c) i).2] at p
  --> p : 0 ≤ ∫ (p : Space × Y), en c θ (ins i p.1 p.2) ∂volume.prod volume
  have q := p.trans (integral_mono (slc (t.e c) i).1 (i1.fun_add i2) fun ⟨w, y⟩ => by
    --> x✝ : Space × Y;  w : Space;  y : Y
    --> ⊢ en c θ (ins i (w, y).1 (w, y).2) ≤ b (w, y).1 ^ 2 * rest c ψ i (ins i z (w, y).2) + (gs b (w, y).1 / 2 + 33 * L⁻¹ * b (w, y).1 ^ 2) * ψ (ins i z (w, y).2) ^ 2
    dsimp only
    --> ⊢ en c θ (ins i w y) ≤ b w ^ 2 * rest c ψ i (ins i z y) + (gs b w / 2 + 33 * L⁻¹ * b w ^ 2) * ψ (ins i z y) ^ 2
    rw [← (eq_sub_iff_add_eq.1 (en_rest c θ i _))]
    --> ⊢ rest c θ i (ins i w y) + ((∑ k, DD θ (ins i w y) i k ^ 2) / 2 + (vn (ins i w y i) + ∑ j, cu (ins i w y i - ins i w y j)) * θ (ins i w y) ^ 2) ≤ …
    have v : vn w ≤ 0 := Finset.sum_nonpos fun k _ => by nlinarith [Z0 k, cu0 (w-Rn k)]
    have u : (vn w+∑ j, cu (w-ins i w y j))*(b w*ψ (ins i z y))^2 ≤ 33*L⁻¹*(b w*ψ (ins i z y))^2 := by
      by_cases n : b w*ψ (ins i z y) = 0
      --> n : b w * ψ (ins i z y) = 0
      · rw [n]; /-> ⊢ (vn w + ∑ j, cu (w - ins i w y j)) * 0 ^ 2 ≤ 33 * L⁻¹ * 0 ^ 2 -/ simp
      --> n : ¬b w * ψ (ins i z y) = 0
      gcongr ?_ * _
      --> ⊢ vn w + ∑ j, cu (w - ins i w y j) ≤ 33 * L⁻¹
      have this (j) : cu (w-y j) ≤ L⁻¹ := by
        have := (norm_le_pi_norm _ (i.succAbove j)).trans (hR _ (right_ne_zero_of_mul n))
        --> this : ‖ins i z y (i.succAbove j)‖ ≤ R
        rw [ins_j] at this
        --> this : ‖y j‖ ≤ R
        rw [cu, one_div]; gcongr
        --> ⊢ L ≤ ‖w - y j‖
        linarith [norm_sub_norm_le w (y j), sb _ (left_ne_zero_of_mul n)]
      rw [Fin.sum_univ_succAbove _ i]; simp only [ins_i, ins_j]
      --> ⊢ vn w + (cu (w - w) + ∑ x, cu (w - y x)) ≤ 33 * L⁻¹
      grw [v, Finset.sum_le_sum fun j _ => this j]; /-> ⊢ 0 + (cu (w - w) + ∑ i, L⁻¹) ≤ 33 * L⁻¹ -/ simp [cu]
    simp only [rest, DD, d, m1, m2]
    simp only [θ, gs, ins_i, up_ins, rm_ins, Pi.single_eq_same, Pi.single_eq_of_ne (Fin.ne_succAbove _ _), map_zero, mul_zero, add_zero, zero_add, mul_pow, ← Finset.mul_sum]
    linear_combination u)
  --> q : 0 ≤ ∫ (x : Space × Y), b x.1 ^ 2 * rest c ψ i (ins i z x.2) + (gs b x.1 / 2 + 33 * L⁻¹ * b x.1 ^ 2) * ψ (ins i z x.2) ^ 2 ∂volume.prod volume
  rw [integral_add i1 i2, integral_prod_mul (fun w => b w^2) (fun y => rest c ψ i (ins i z y)), integral_prod_mul (fun w => gs b w/2+33*L⁻¹*b w^2) (fun y => ψ (ins i z y)^2), integral_add (tb.g.div_const 2) (tb.n.const_mul _), integral_div, integral_const_mul, gb] at q
  --> q : 0 ≤ (∫ (x : Space), b x ^ 2 ∂volume) * ∫ (y : Y), rest c ψ i (ins i z y) ∂volume + ((C * L⁻¹ ^ 2 * ∫ (z : Space), b z ^ 2) / 2 + 33 * L⁻¹ * ∫ (a : Space), b a ^ 2) * ∫ (y : Y), ψ (ins i z y) ^ 2 ∂volume
  refine nonneg_of_mul_nonneg_right ?_ pb
  --> ⊢ 0 ≤ (∫ (z : Space), b z ^ 2) * …
  simp only [Function.comp]; /-> ⊢ 0 ≤ (∫ (z : Space), b z ^ 2) * ((∫ (y : Y), rest c ψ i (ins i z y)) + (C * L⁻¹ ^ 2 / 2 + 33 * L⁻¹) * ∫ (y : Y), ψ (ins i z y) ^ 2) -/ linear_combination q
lemma Tst.rg (h : Tst ψ) (c i) {G : Space → ℝ} (g : Continuous G) : Integrable fun x => G (x i)*rest c ψ i x :=
  h.i (LI.mul (fun _ _ => (h.r c i).restrict) (by fun_prop)) (by simp +contextual [rest, DD])
lemma removal {c} (P : Posi c) (h : Tst ψ) (A : Pauli 17 ψ) (i) {G : Space → ℝ} (g : Continuous G) (g0 : ∀ z, 0 ≤ G z) : 0 ≤ ∫ x, G (x i)*rest c ψ i x := by
  obtain ⟨a, b⟩ := slc (h.rg c i g) i
  --> a : Integrable (fun p => G (ins i p.1 p.2 i) * rest c ψ i (ins i p.1 p.2)) (volume.prod volume)
  --> b : ∫ (x : X), G (x i) * rest c ψ i x = ∫ (p : Space × Y), G (ins i p.1 p.2 i) * rest c ψ i (ins i p.1 p.2) ∂volume.prod volume
  rw [b, integral_prod _ a]
  --> ⊢ 0 ≤ ∫ (x : Space) (y : Y), G (ins i (x, y).1 (x, y).2 i) * rest c ψ i (ins i (x, y).1 (x, y).2)
  apply integral_nonneg_of_ae
  --> ⊢ 0 ≤ᵐ[volume] fun x => ∫ (y : Y), G (ins i (x, y).1 (x, y).2 i) * rest c ψ i (ins i (x, y).1 (x, y).2)
  filter_upwards [(slc (h.r c i) i).1.prod_right_ae, (slc h.n i).1.prod_right_ae] with z p q
  --> z : Space;  p : Integrable (fun y => rest c ψ i (ins i z y)) volume
  --> q : Integrable (fun y => ψ (ins i z y) ^ 2) volume
  --> ⊢ 0 z ≤ ∫ (y : Y), G (ins i z y i) * rest c ψ i (ins i z y)
  simp only [ins_i, integral_const_mul]
  --> ⊢ 0 z ≤ G z * ∫ (a : Y), rest c ψ i (ins i z a)
  exact mul_nonneg (g0 z) (remov P h A i z p q)
def ov (φ : Space → ℝ) (ψ : X → ℝ) (i y) := ∫ z, φ z*ψ (ins i z y)
lemma ov2 {φ} (f : Integrable φ) (h : Tst ψ) (i) : MemLp (ov φ ψ i) 2 := by
  obtain ⟨R, -, hR⟩ := h.b
  --> R : ℝ;  hR : ∀ (x : X), ψ x ≠ 0 → ‖x‖ ≤ R
  obtain ⟨C, hC⟩ := h.2.exists_bound_of_continuous h.c
  --> C : ℝ;  hC : ∀ (x : X), ‖ψ x‖ ≤ C
  have c := h.c
  --> c : Continuous ψ
  refine Continuous.memLp_of_hasCompactSupport ?_ (hcs R fun y n => ?_)
  --> ⊢ Continuous (ov φ ψ i)
  · exact continuous_of_dominated (bound := fun z => ‖φ z‖*C) (fun y => f.1.mul (Continuous.aestronglyMeasurable (by fun_prop))) (fun y => .of_forall fun z => by grw [norm_mul, hC]) (f.norm.mul_const C) (.of_forall fun z => by fun_prop)
  --> y : Y;  n : ov φ ψ i y ≠ 0  ⊢ ‖y‖ ≤ R
  obtain ⟨z, hz⟩ : ∃ z, ψ (ins i z y) ≠ 0 := by contrapose! n; /-> n : ∀ (z : Space), ψ (ins i z y) = 0  ⊢ ov φ ψ i y = 0 -/ simp [ov, n]
  exact (pi_norm_le_iff_of_nonempty _).2 fun j => by simpa using (norm_le_pi_norm _ (i.succAbove j)).trans (hR _ hz)
lemma pauli {φ} (f : Integrable φ) (f2 : Integrable fun z => φ z^2) (h : Tst ψ) (A : Pauli 17 ψ) (n : ∫ x, ψ x^2 = 1) {N : ℝ} (p : 0 < N) (hN : ∫ z, φ z^2 ≤ N) : ∑ i, ∫ y, ov φ ψ i y^2 ≤ 2*N := by
  let g (i) (x : X) := φ (x i)*ov φ ψ i (rm i x)
  have m (i) : MemLp (g i) 2 := by
    refine MemLp.comp_measurePreserving (g := fun p : Space × Y => φ p.1*ov φ ψ i p.2) ?_ (volume_preserving_piFinSuccAbove (fun _ : Fin 34 => Space) i)
    --> ⊢ MemLp (fun p => φ p.1 * ov φ ψ i p.2) 2 volume
    refine (memLp_two_iff_integrable_sq (f.1.comp_fst.mul (ov2 f h i).1.comp_snd)).2 ?_
    --> ⊢ Integrable (fun x => ((fun z => φ z.1) * fun z => ov φ ψ i z.2) x ^ 2) (volume.prod volume)
    simp only [Pi.mul_apply, mul_pow]; /-> ⊢ Integrable (fun x => φ x.1 ^ 2 * ov φ ψ i x.2 ^ 2) (volume.prod volume) -/ exact f2.mul_prod (ov2 f h i).integrable_sq
  have mp : MemLp ψ 2 := h.c.memLp_of_hasCompactSupport h.2
  have I {a b : X → ℝ} (p : MemLp a 2) (q : MemLp b 2) : inner ℝ (p.toLp a) (q.toLp b) = ∫ x, a x*b x := by
    rw [L2.inner_def]; apply integral_congr_ae
    --> ⊢ (fun a_1 => inner ℝ (↑↑(MemLp.toLp a p) a_1) (↑↑(MemLp.toLp b q) a_1)) =ᵐ[volume] fun a_1 => a a_1 * b a_1
    filter_upwards [p.coeFn_toLp, q.coeFn_toLp] with x s t
    --> x : X;  s : ↑↑(MemLp.toLp a p) x = a x;  t : ↑↑(MemLp.toLp b q) x = b x
    --> ⊢ inner ℝ (↑↑(MemLp.toLp a p) x) (↑↑(MemLp.toLp b q) x) = a x * b x
    simp [s, t, mul_comm]
  have J {a b : X → ℝ} (p : MemLp a 2) (q : MemLp b 2) (i) := (I p q).trans (sle (f := fun x => a x*b x) (p.integrable_mul q) i)
  --> J : ∀ {a b : X → ℝ} (p : MemLp a 2 volume) (q : MemLp b 2 volume) (i : Fin 34), inner ℝ (MemLp.toLp a p) (MemLp.toLp b q) = ∫ (y : Y) (z : Space), a (ins i z y) * b (ins i z y)
  have e1 (i) : inner ℝ ((m i).toLp _) (mp.toLp _) = ∫ y, ov φ ψ i y^2 := by
    rw [J _ _ i]; simp only [g, ins_i, rm_ins, mul_right_comm _ (ov _ _ _ _), integral_mul_const, sq]; /-> ⊢ ∫ (y : Y), (∫ (a : Space), φ a * ψ (ins i a y)) * ov φ ψ i y = ∫ (y : Y), ov φ ψ i y * ov φ ψ i y -/ rfl
  --> e1 : ∀ (i : Fin 34), inner ℝ (MemLp.toLp (g i) ⋯) (MemLp.toLp ψ mp) = ∫ (y : Y), ov φ ψ i y ^ 2
  have e2 (i) : inner ℝ ((m i).toLp _) ((m i).toLp _) ≤ N*∫ y, ov φ ψ i y^2 := by
    rw [J _ _ i]; simp only [g, ins_i, rm_ins, ← sq, mul_pow, integral_mul_const, integral_const_mul]
    --> ⊢ (∫ (a : Space), φ a ^ 2) * ∫ (a : Y), ov φ ψ i a ^ 2 ≤ N * ∫ (y : Y), ov φ ψ i y ^ 2
    exact mul_le_mul_of_nonneg_right hN (inn fun _ => sq_nonneg _)
  --> e2 : ∀ (i : Fin 34), inner ℝ (MemLp.toLp (g i) ⋯) (MemLp.toLp (g i) ⋯) ≤ N * ∫ (y : Y), ov φ ψ i y ^ 2
  have e3 (i j : Fin 34) (n : j ≠ i) (e : j.val < 17 ↔ i.val < 17) : inner ℝ ((m i).toLp _) ((m j).toLp _) = 0 := by
    rw [J _ _ i]
    --> ⊢ ∫ (y : Y) (z : Space), g i (ins i z y) * g j (ins i z y) = 0
    refine integral_eq_zero_of_ae (.of_forall fun y => ?_)
    --> y : Y  ⊢ (fun y => ∫ (z : Space), g i (ins i z y) * g j (ins i z y)) y = 0 y
    obtain ⟨x, rfl⟩ : ∃ x, rm i x = y := ⟨ins i 0 y, by simp⟩
    --> ⊢ (fun y => ∫ (z : Space), g i (ins i z y) * g j (ins i z y)) (rm i x) = 0 (rm i x)
    let B (z w : Space) := φ z*φ w*ψ (Function.update (Function.update x i z) j w)
    obtain ⟨C, hC⟩ := h.2.exists_bound_of_continuous h.c
    --> C : ℝ;  hC : ∀ (x : X), ‖ψ x‖ ≤ C
    have c := h.c
    --> c : Continuous ψ
    have s := integral_integral_swap (f := B) ((f.mul_prod f).mul_bdd (Continuous.aestronglyMeasurable (by fun_prop)) (.of_forall fun _ => hC _))
    --> s : ∫ (x : Space), ∫ (y : Space), B x y ∂volume ∂volume = ∫ (y : Space), ∫ (x : Space), B x y ∂volume ∂volume
    have a (z w) : B z w = -B w z := by
      simp only [B]; rw [← mul_neg, ← A j i n e, mul_comm (φ z)]; congr 2; funext k
      --> k : Fin 34
      --> ⊢ Function.update (Function.update x i z) j w k = (Function.update (Function.update x i w) j z ∘ ⇑(Equiv.swap j i)) k
      simp only [Function.comp, Function.update_apply, Equiv.swap_apply_def]; clear * - n; /-> ⊢ (if k = j then w else if k = i then z else x k) = if (if k = j then i else if k = i then j else k) = j then z else if (if k = j then i else if k = i then j else k) = i then w else x (if k = j then i else if k = i then j else k) -/ grind
    conv_rhs at s => enter [2, w, 2, z]; rw [a]
    --> s : ∫ (x : Space), ∫ (y : Space), B x y ∂volume ∂volume = ∫ (w : Space), ∫ (z : Space), -B w z ∂volume ∂volume
    simp only [integral_neg] at s
    --> s : ∫ (x : Space), ∫ (y : Space), B x y ∂volume ∂volume = -∫ (x : Space), ∫ (y : Space), B x y ∂volume ∂volume
    have this (z) : g i (ins i z (rm i x))*g j (ins i z (rm i x)) = ov φ ψ i (rm i x)*φ (x j)*∫ w, B z w := by
      simp only [g, ins_i, rm_ins]
      --> ⊢ φ z * ov φ ψ i (rm i x) * (φ (ins i z (rm i x) j) * ov φ ψ j (rm j (ins i z (rm i x)))) = …
      simp only [B, mul_assoc, integral_const_mul, ov, ins_rm, Function.update_of_ne n]; /-> ⊢ φ z * ((∫ (z : Space), φ z * ψ (Function.update x i z)) * (φ (x j) * ∫ (z_1 : Space), φ z_1 * ψ (Function.update (Function.update x i z) j z_1))) = (∫ (z : Space), φ z * ψ (Function.update x i z)) * (φ (x j) * (φ z * ∫ (a : Space), φ a * ψ (Function.update (Function.update x i z) j a))) -/ ring
    simp only [this, integral_const_mul, self_eq_neg.1 s]; /-> ⊢ ov φ ψ i (rm i x) * φ (x j) * 0 = 0 (rm i x) -/ simp
  --> e3 : ∀ (i j : Fin 34), j ≠ i → (↑j < 17 ↔ ↑i < 17) → inner ℝ (MemLp.toLp (g i) ⋯) (MemLp.toLp (g j) ⋯) = 0
  have K (s : Finset (Fin 34)) (hs : ∀ i ∈ s, ∀ j ∈ s, (j.val < 17 ↔ i.val < 17)) : ∑ i ∈ s, ∫ y, ov φ ψ i y^2 ≤ N := by
    have q := real_inner_self_nonneg (x := ∑ i ∈ s, (m i).toLp _ - N • mp.toLp _)
    --> q : 0 ≤ inner ℝ (∑ i ∈ s, MemLp.toLp (g i) ⋯ - N • MemLp.toLp ψ mp) (∑ i ∈ s, MemLp.toLp (g i) ⋯ - N • MemLp.toLp ψ mp)
    have r : ∑ i ∈ s, inner ℝ ((m i).toLp _) (∑ j ∈ s, (m j).toLp _) ≤ N*∑ i ∈ s, ∫ y, ov φ ψ i y^2 := by
      rw [Finset.mul_sum]; refine Finset.sum_le_sum fun i hi => ?_
      --> i : Fin 34;  hi : i ∈ s
      --> ⊢ inner ℝ (MemLp.toLp (g i) ⋯) (∑ j ∈ s, MemLp.toLp (g j) ⋯) ≤ N * ∫ (y : Y), ov φ ψ i y ^ 2
      rw [inner_sum, Finset.sum_eq_single_of_mem i hi fun j hj n => e3 i j n (hs i hi j hj)]; /-> ⊢ inner ℝ (MemLp.toLp (g i) ⋯) (MemLp.toLp (g i) ⋯) ≤ N * ∫ (y : Y), ov φ ψ i y ^ 2 -/ exact e2 i
    --> r : ∑ i ∈ s, inner ℝ (MemLp.toLp (g i) ⋯) (∑ j ∈ s, MemLp.toLp (g j) ⋯) ≤ N * ∑ i ∈ s, ∫ (y : Y), ov φ ψ i y ^ 2
    rw [real_inner_sub_sub_self] at q
    --> q : 0 ≤ inner ℝ (∑ i ∈ s, MemLp.toLp (g i) ⋯) (∑ i ∈ s, MemLp.toLp (g i) ⋯) - 2 * inner ℝ (∑ i ∈ s, MemLp.toLp (g i) ⋯) (N • MemLp.toLp ψ mp) + inner ℝ (N • MemLp.toLp ψ mp) (N • MemLp.toLp ψ mp)
    simp only [sum_inner, real_inner_smul_right, real_inner_smul_left, e1, I mp mp, ← sq, n, ← Finset.mul_sum] at q
    --> q : 0 ≤ ∑ i ∈ s, inner ℝ (MemLp.toLp (g i) ⋯) (∑ i ∈ s, MemLp.toLp (g i) ⋯) - 2 * (N * ∑ i ∈ s, ∫ (y : Y), ov φ ψ i y ^ 2) + N * (N * 1)
    nlinarith
  rw [← Finset.sum_filter_add_sum_filter_not _ (fun i : Fin 34 => i.val < 17), two_mul]
  --> ⊢ (∑ x with ↑x < 17, ∫ (y : Y), ov φ ψ x y ^ 2) + ∑ x with ¬↑x < 17, ∫ (y : Y), ov φ ψ x y ^ 2 ≤ N + N
  apply add_le_add <;> apply K <;> simp only [Finset.mem_filter] <;> intros <;> omega
end
noncomputable section
open MeasureTheory Real Set Filter Topology Asymptotics
section
variable {α : Type}
def fl : Filter (ℝ × α) := comap Prod.fst (𝓝 0)
lemma t0 : (fun p : ℝ × α => p.1) =o[fl] (fun _ => (1:ℝ)) := (isLittleO_one_iff ℝ).2 tendsto_comap
structure Ex (W a b c : ℝ × α → ℝ) : Prop where
  p : b =O[fl] W
  q : c =O[fl] W
  r : (fun p => a p - b p - p.1*c p) =o[fl] fun p => p.1*W p
variable {W V a b c a' b' c' : ℝ × α → ℝ}
abbrev E1 (a b c : ℝ × α → ℝ) := Ex (fun _ => 1) a b c
lemma Ex.cg (h : Ex W a b c) (x : ∀ p, a p = a' p) (y : ∀ p, b p = b' p) (z : ∀ p, c p = c' p) : Ex W a' b' c' := by
  rwa [← funext x, ← funext y, ← funext z]
lemma Ex.k (h : a =O[fl] W) : Ex W a a (fun _ => 0) := ⟨h, isBigO_zero _ _, by simp⟩
lemma Ex.t (h : c =O[fl] W) (g : (fun p => a p-c p) =o[fl] W) : Ex W (fun p => p.1*a p) (fun _ => 0) c :=
  ⟨isBigO_zero _ _, h, ((isBigO_refl Prod.fst _).mul_isLittleO g).congr_left fun _ => by ring⟩
lemma Ex.t' (h : c =O[fl] W) : Ex W (fun p => p.1*c p) (fun _ => 0) c := .t h (by simp)
lemma Ex.mono (h : Ex W a b c) (g : W =O[fl] V) : Ex V a b c := ⟨h.p.trans g, h.q.trans g, h.r.trans_isBigO ((isBigO_refl _ _).mul g)⟩
lemma Ex.add (h : Ex W a b c) (g : Ex W a' b' c') : Ex W (fun p => a p+a' p) (fun p => b p+b' p) (fun p => c p+c' p) :=
  ⟨h.p.add g.p, h.q.add g.q, (h.r.add g.r).congr_left fun _ => by ring⟩
lemma Ex.d (h : Ex W a b c) : (fun p => a p-b p) =O[fl] fun p => p.1*W p := (h.r.isBigO.add ((isBigO_refl Prod.fst _).mul h.q)).congr_left fun _ => by ring
lemma Ex.o (h : Ex W a b c) : (fun p => a p-b p) =o[fl] W := h.d.trans_isLittleO (by simpa using t0.mul_isBigO (isBigO_refl W _))
lemma Ex.mul (h : Ex W a b c) (g : Ex V a' b' c') : Ex (fun p => W p*V p) (fun p => a p*a' p) (fun p => b p*b' p) (fun p => c p*b' p+b p*c' p) := by
  refine ⟨h.p.mul g.p, (h.q.mul g.p).add (h.p.mul g.q), ?_⟩
  --> ⊢ (fun p => a p * a' p - b p * b' p - p.1 * (c p * b' p + b p * c' p)) =o[fl] fun p => p.1 * (W p * V p)
  have x := (h.r.mul_isBigO (g.o.isBigO.add g.p)).congr_right fun p => mul_assoc _ _ _
  --> x : (fun x => (a x - b x - x.1 * c x) * (a' x - b' x + b' x)) =o[fl] fun p => p.1 * (W p * V p)
  have y := (h.p.mul_isLittleO g.r).congr_right fun p => mul_left_comm _ _ _
  --> y : (fun x => b x * (a' x - b' x - x.1 * c' x)) =o[fl] fun p => p.1 * (W p * V p)
  have z := (isBigO_refl Prod.fst _).mul_isLittleO (h.q.mul_isLittleO g.o)
  --> z : (fun x => x.1 * (c x * (a' x - b' x))) =o[fl] fun x => x.1 * (W x * V x)
  exact ((x.add y).add z).congr_left fun _ => by ring
lemma Ex.m1 (h : E1 a b c) (g : Ex V a' b' c') : Ex V (fun p => a p*a' p) (fun p => b p*b' p) (fun p => c p*b' p+b p*c' p) := by simpa only [one_mul] using h.mul g
lemma Ex.cs (k : ℝ) : E1 (α := α) (fun _ => k) (fun _ => k) (fun _ => 0) := .k (isBigO_const_one ℝ _ _)
lemma Ex.cm (h : Ex W a b c) (k : ℝ) : Ex W (fun p => k*a p) (fun p => k*b p) (fun p => k*c p) := by simpa using (Ex.cs k).m1 h
lemma Ex.sum {ι} (s : Finset ι) {a b c : ι → ℝ × α → ℝ} (h : ∀ i ∈ s, Ex W (a i) (b i) (c i)) : Ex W (fun p => ∑ i ∈ s, a i p) (fun p => ∑ i ∈ s, b i p) (fun p => ∑ i ∈ s, c i p) := by
  induction s using Finset.cons_induction with
  --> h : ∀ i ∈ ∅, Ex W (a i) (b i) (c i)
  --> ⊢ Ex W (fun p => ∑ i ∈ ∅, a i p) (fun p => ∑ i ∈ ∅, b i p) fun p => ∑ i ∈ ∅, c i p
  | empty => exact .k (isBigO_zero _ _)
  --> i : ι;  n : i ∉ s
  --> ih : (∀ i ∈ s, Ex W (a i) (b i) (c i)) → Ex W (fun p => ∑ i ∈ s, a i p) (fun p => ∑ i ∈ s, b i p) fun p => ∑ i ∈ s, c i p
  --> h : ∀ i_1 ∈ Finset.cons i s n, Ex W (a i_1) (b i_1) (c i_1)
  --> ⊢ Ex W (fun p => ∑ i ∈ Finset.cons i s n, a i p) (fun p => ∑ i ∈ Finset.cons i s n, b i p) fun p => ∑ i ∈ Finset.cons i s n, c i p
  | cons i s n ih => rw [Finset.forall_mem_cons] at h; /-> h : Ex W (a i) (b i) (c i) ∧ ∀ x ∈ s, Ex W (a x) (b x) (c x) -/ simpa only [Finset.sum_cons] using h.1.add (ih h.2)
lemma Ex.prod {ι} (s : Finset ι) {a c : ι → ℝ × α → ℝ} (h : ∀ i, E1 (a i) (fun _ => 1) (c i)) : E1 (fun p => ∏ i ∈ s, a i p) (fun _ => 1) (fun p => ∑ i ∈ s, c i p) := by
  induction s using Finset.cons_induction with
  --> ⊢ E1 (fun p => ∏ i ∈ ∅, a i p) (fun x => 1) fun p => ∑ i ∈ ∅, c i p
  | empty => exact Ex.cs 1
  --> i : ι;  n : i ∉ s;  ih : E1 (fun p => ∏ i ∈ s, a i p) (fun x => 1) fun p => ∑ i ∈ s, c i p
  --> ⊢ E1 (fun p => ∏ i ∈ Finset.cons i s n, a i p) (fun x => 1) fun p => ∑ i ∈ Finset.cons i s n, c i p
  | cons i s n ih => simpa only [Finset.sum_cons, Finset.prod_cons, one_mul, mul_one] using (h i).m1 ih
lemma Ex.lim (h : E1 a (fun _ => 1) c) : Tendsto a fl (𝓝 1) := tendsto_sub_nhds_zero_iff.1 ((isLittleO_one_iff ℝ).1 h.o)
lemma Ex.comp {k d : ℝ} {f : ℝ → ℝ} (h : E1 a (fun _ => k) c) (g : HasDerivAt f d k) : E1 (fun p => f (a p)) (fun _ => f k) (fun p => d*c p) := by
  refine ⟨isBigO_const_one ℝ _ _, h.q.const_mul_left d, ?_⟩
  --> ⊢ (fun p => f (a p) - f k - p.1 * (d * c p)) =o[fl] fun p => p.1 * 1
  have := (g.isLittleO.comp_tendsto (tendsto_sub_nhds_zero_iff.1 ((isLittleO_one_iff ℝ).1 h.o))).trans_isBigO h.d
  --> this : ((fun x' => f x' - f k - (x' - k) • d) ∘ a) =o[fl] fun p => p.1 * 1
  exact (this.add (h.r.const_mul_left d)).congr_left fun _ => by simp; /-> x✝ : ℝ × α  ⊢ f (a x✝) - f k - (a x✝ - k) * d + d * (a x✝ - k - x✝.1 * c x✝) = f (a x✝) - f k - x✝.1 * (d * c x✝) -/ ring
def fo (d e : Space) : ℝ := (∑ k, d k*e k)*cu d^3
lemma Ex.cou {d y e : ℝ × α → Space} (he : e =O[fl] y) (hd : (fun p => d p-y p-p.1 • e p) =o[fl] fun p => p.1*‖y p‖) :
    Ex (fun p => cu (y p)) (fun p => cu (d p)) (fun p => cu (y p)) (fun p => -fo (y p) (e p)) := by
  have C (f : ℝ × α → Space) (k) : (fun p => f p k) =O[fl] f := isBigO_of_le _ fun p => PiLp.norm_apply_le _ _
  have h (k) : Ex (fun p => ‖y p‖) (fun p => d p k) (fun p => y p k) (fun p => e p k) := ⟨(C y k).norm_right, ((C e k).trans he).norm_right, (C _ k).trans_isLittleO hd⟩
  have u := Ex.k (isBigO_refl (fun p => cu (y p)) fl)
  --> u : Ex (fun p => cu (y p)) (fun p => cu (y p)) (fun p => cu (y p)) fun x => 0
  have g (k) := ((h k).mul u).mono (V := fun _ => 1) (isBigO_of_le _ fun p => by simpa [cu] using mul_inv_le_one)
  --> g : ∀ (k : Fin 3), Ex (fun x => 1) (fun p => (d p).ofLp k * cu (y p)) (fun p => (y p).ofLp k * cu (y p)) fun p => (e p).ofLp k * cu (y p) + (y p).ofLp k * 0
  have s := Ex.sum .univ fun k _ => Ex.m1 (g k) (g k)
  --> s : Ex (fun x => 1) (fun p => ∑ i, (d p).ofLp i * cu (y p) * ((d p).ofLp i * cu (y p))) (fun p => ∑ i, (y p).ofLp i * cu (y p) * ((y p).ofLp i * cu (y p))) fun p => ∑ i, (((e p).ofLp i * cu (y p) + (y p).ofLp i * 0) * ((y p).ofLp i * cu (y p)) + (y p).ofLp i * cu (y p) * ((e p).ofLp i * cu (y p) + (y p).ofLp i * 0))
  have n (z : Space) (c : ℝ) : ∑ k, z k*c*(z k*c) = (‖z‖*c)^2 := by rw [mul_pow, nsq, Fin.sum_univ_three]; /-> ⊢ z.ofLp 0 * c * (z.ofLp 0 * c) + z.ofLp 1 * c * (z.ofLp 1 * c) + z.ofLp 2 * c * (z.ofLp 2 * c) = (z.ofLp 0 ^ 2 + z.ofLp 1 ^ 2 + z.ofLp 2 ^ 2) * c ^ 2 -/ ring
  simp only [n] at s
  --> s : Ex (fun x => 1) (fun p => (‖d p‖ * cu (y p)) ^ 2) (fun p => (‖y p‖ * cu (y p)) ^ 2) fun p => ∑ x, (((e p).ofLp x * cu (y p) + (y p).ofLp x * 0) * ((y p).ofLp x * cu (y p)) + (y p).ofLp x * cu (y p) * ((e p).ofLp x * cu (y p) + (y p).ofLp x * 0))
  have s : E1 (fun p => (‖d p‖*cu (y p))^2 - (‖y p‖*cu (y p))^2+1) (fun _ => 1) _ := ⟨isBigO_refl _ _, s.q, s.r.congr_left fun _ => by ring⟩
  --> s : E1 (fun p => (‖d p‖ * cu (y p)) ^ 2 - (‖y p‖ * cu (y p)) ^ 2 + 1) (fun x => 1) …
  have r := Ex.m1 (Ex.comp s ((hasDerivAt_sqrt one_ne_zero).fun_inv (by simp))) u
  --> r : Ex (fun p => cu (y p)) (fun p => (√((‖d p‖ * cu (y p)) ^ 2 - (‖y p‖ * cu (y p)) ^ 2 + 1))⁻¹ * cu (y p)) (fun p => (√1)⁻¹ * cu (y p)) fun p => (-(1 / (2 * √1)) / √1 ^ 2 * ∑ x, (((e p).ofLp x * cu (y p) + (y p).ofLp x * 0) * ((y p).ofLp x * cu (y p)) + (y p).ofLp x * cu (y p) * ((e p).ofLp x * cu (y p) + (y p).ofLp x * 0))) * cu (y p) + (√1)⁻¹ * 0
  have r := r.cg (b' := fun p => cu (y p)) (c' := fun p => -fo (y p) (e p)) (fun _ => rfl) (by simp) (fun p => by simp [fo, Fin.sum_univ_three]; /-> p : ℝ × α  ⊢ (long) -/ ring)
  --> r : Ex (fun p => cu (y p)) (fun x => (√((‖d x‖ * cu (y x)) ^ 2 - (‖y x‖ * cu (y x)) ^ 2 + 1))⁻¹ * cu (y x)) (fun p => cu (y p)) fun p => -fo (y p) (e p)
  refine ⟨r.p, r.q, r.r.congr' ?_ .rfl⟩
  --> ⊢ (fun p => (√((‖d p‖ * cu (y p)) ^ 2 - (‖y p‖ * cu (y p)) ^ 2 + 1))⁻¹ * cu (y p) - cu (y p) - p.1 * -fo (y p) (e p)) =ᶠ[fl] fun p => cu (d p) - cu (y p) - p.1 * -fo (y p) (e p)
  filter_upwards [hd.eventuallyLE, he.eq_zero_imp] with p hp hq
  --> p : ℝ × α;  hp : ‖d p - y p - p.1 • e p‖ ≤ ‖p.1 * ‖y p‖‖;  hq : y p = 0 → e p = 0
  --> ⊢ (√((‖d p‖ * cu (y p)) ^ 2 - (‖y p‖ * cu (y p)) ^ 2 + 1))⁻¹ * cu (y p) - cu (y p) - p.1 * -fo (y p) (e p) = cu (d p) - cu (y p) - p.1 * -fo (y p) (e p)
  congr 2
  --> ⊢ (√((‖d p‖ * cu (y p)) ^ 2 - (‖y p‖ * cu (y p)) ^ 2 + 1))⁻¹ * cu (y p) = cu (d p)
  by_cases z : y p = 0
  --> z : y p = 0
  · have : d p = 0 := by simpa [z, hq z] using hp
    simp [z, this, cu]
  --> z : ¬y p = 0
  have z := norm_pos_iff.2 z
  --> z : 0 < ‖y p‖
  simp only [cu, mul_one_div, div_self z.ne', one_pow, sub_add_cancel]
  --> ⊢ (√((‖d p‖ / ‖y p‖) ^ 2))⁻¹ / ‖y p‖ = 1 / ‖d p‖
  rw [sqrt_sq (by positivity)]; /-> ⊢ (‖d p‖ / ‖y p‖)⁻¹ / ‖y p‖ = 1 / ‖d p‖ -/ field_simp
end
section
variable {E : Type} [NormedAddCommGroup E] [NormedSpace ℝ E]
def Sm (f : Space → E) := ContDiff ℝ (⊤ : ℕ∞) f ∧ HasCompactSupport f
variable {f : Space → E} {α : Type} {l : Filter α}
lemma Sm.D (h : Sm f) : Sm (fderiv ℝ f) := ⟨h.1.fderiv_right (by simp), h.2.fderiv ℝ⟩
lemma Sm.d (h : Sm f) (x) : HasFDerivAt f (fderiv ℝ f x) x := (h.1.differentiable (by simp) x).hasFDerivAt
lemma Sm.lip (h : Sm f) : ∃ K, LipschitzWith K f := h.1.lipschitzWith_of_hasCompactSupport h.2 (by simp)
lemma Sm.O (h : Sm f) (a : α → Space) : (fun p => f (a p)) =O[l] fun _ => (1:ℝ) := by
  obtain ⟨C, hC⟩ := h.2.exists_bound_of_continuous h.1.continuous
  --> C : ℝ;  hC : ∀ (x : Space), ‖f x‖ ≤ C
  exact isBigO_of_le' (c := C) _ fun _ => by simpa using hC _
lemma Sm.L (h : Sm f) (a b : α → Space) : (fun p => f (a p)-f (b p)) =O[l] fun p => a p-b p := by
  obtain ⟨K, k⟩ := h.lip
  --> K : NNReal;  k : LipschitzWith K f
  exact isBigO_of_le' _ fun _ => k.norm_sub_le _ _
end
def dF (F : Space → Space) (k l : Fin 3) (z : Space) := fderiv ℝ F z (ee k) l
def mv (F : Space → Space) (t : ℝ) (z : Space) := z - t • F z
variable {F : Space → Space} {H G : Space → ℝ}
lemma Sm.dF (h : Sm F) (k l) : Sm (dF F k l) := ⟨(EuclideanSpace.proj (𝕜 := ℝ) l).contDiff.comp (h.D.1.clm_apply contDiff_const), h.D.2.comp_left (g := fun L : Space →L[ℝ] Space => L (ee k) l) rfl⟩
lemma Sm.dH (h : Sm H) (k) : Sm fun z => fderiv ℝ H z (ee k) := ⟨h.D.1.clm_apply contDiff_const, h.2.fderiv_apply ℝ _⟩
lemma Sm.o {E α : Type} [NormedAddCommGroup E] [NormedSpace ℝ E] {f : Space → E} (h : Sm f) (g : Sm F) (a : ℝ × α → Space) : (fun p => f (a p)-f (mv F p.1 (a p))) =o[fl] fun _ => (1:ℝ) :=
  (h.L _ _).trans_isLittleO ((t0.smul_isBigO (g.O a)).congr (by simp [mv]) (by simp))
lemma Sm.md (h : Sm F) (t z) : HasFDerivAt (mv F t) (.id ℝ _ - t • fderiv ℝ F z) z := (hasFDerivAt_id z).sub ((h.d z).const_smul t)
lemma Sm.cou {α : Type} (h : Sm F) (a b : ℝ × α → Space) : Ex (fun p => cu (mv F p.1 (a p)-mv F p.1 (b p))) (fun p => cu (a p-b p)) (fun p => cu (mv F p.1 (a p)-mv F p.1 (b p))) (fun p => -fo (mv F p.1 (a p)-mv F p.1 (b p)) (F (mv F p.1 (a p))-F (mv F p.1 (b p)))) := by
  refine Ex.cou (h.L _ _) ?_
  --> ⊢ (fun p => a p - b p - (mv F p.1 (a p) - mv F p.1 (b p)) - p.1 • …) =o[fl] fun p => p.1 * ‖mv F p.1 (a p) - mv F p.1 (b p)‖
  have x : (fun p => p.1 • (F (a p)-F (b p))) =o[fl] fun p => a p-b p := by simpa using t0.smul_isBigO (h.L a b)
  have x : (fun p => a p-b p) =O[fl] fun p => mv F p.1 (a p)-mv F p.1 (b p) := x.neg_left.right_isBigO_add.congr_right fun _ => by simp only [mv]; /-> x✝ : ℝ × α  ⊢ -(x✝.1 • (F (a x✝) - F (b x✝))) + (a x✝ - b x✝) = a x✝ - x✝.1 • F (a x✝) - (b x✝ - x✝.1 • F (b x✝)) -/ module
  have u : (fun p : ℝ × Space => fderiv ℝ F (mv F p.1 p.2)*fderiv ℝ F p.2) =O[fl] fun _ => (1:ℝ) := ((h.D.O _).mul (h.D.O _)).congr_right (by simp)
  --> u : (fun p => fderiv ℝ F (mv F p.1 p.2) * fderiv ℝ F p.2) =O[fl] fun x => 1
  have v := (h.D.o h Prod.snd).add ((t0.smul_isBigO u).congr_right (by simp))
  --> v : (fun x => fderiv ℝ F x.2 - fderiv ℝ F (mv F x.1 x.2) + x.1 • (fderiv ℝ F (mv F x.1 x.2) * fderiv ℝ F x.2)) =o[fl] fun x => 1
  have y : (fun p => (F (a p)-F (mv F p.1 (a p)))-(F (b p)-F (mv F p.1 (b p)))) =o[fl] fun p => a p-b p := .of_bound fun e he => by
    --> e : ℝ;  he : 0 < e
    --> ⊢ ∀ᶠ (x : ℝ × α) in fl, ‖F (a x) - F (mv F x.1 (a x)) - (F (b x) - F (mv F x.1 (b x)))‖ ≤ e * ‖a x - b x‖
    filter_upwards [(eventually_comap.1 (v.bound he)).comap (Prod.fst : ℝ × α → ℝ)] with p hp
    --> p : ℝ × α
    --> hp : ∀ (a : ℝ × Space), a.1 = p.1 → ‖fderiv ℝ F a.2 - fderiv ℝ F (mv F a.1 a.2) + a.1 • (fderiv ℝ F (mv F a.1 a.2) * fderiv ℝ F a.2)‖ ≤ e * ‖1‖
    --> ⊢ ‖F (a p) - F (mv F p.1 (a p)) - (F (b p) - F (mv F p.1 (b p)))‖ ≤ e * ‖a p - b p‖
    refine convex_univ.norm_image_sub_le_of_norm_hasFDerivWithin_le (fun z _ => ((h.d z).sub ((h.d _).comp z (h.md p.1 z))).hasFDerivWithinAt) (fun z _ => ?_) (mem_univ (b p)) (mem_univ (a p))
    --> z : Space;  x✝ : z ∈ univ
    --> ⊢ ‖fderiv ℝ F z - fderiv ℝ F (mv F p.1 z) ∘SL (ContinuousLinearMap.id ℝ Space - p.1 • fderiv ℝ F z)‖ ≤ e
    refine le_trans (le_of_eq ?_) ((hp (p.1,z) rfl).trans (by simp))
    --> ⊢ … = ‖fderiv ℝ F (p.1, z).2 - fderiv ℝ F (mv F (p.1, z).1 (p.1, z).2) + (p.1, z).1 • (fderiv ℝ F (mv F (p.1, z).1 (p.1, z).2) * fderiv ℝ F (p.1, z).2)‖
    congr 1; ext1 w; simp; /-> w : Space  ⊢ (fderiv ℝ F z) w - ((fderiv ℝ F (mv F p.1 z)) w - p.1 • (fderiv ℝ F (mv F p.1 z)) ((fderiv ℝ F z) w)) = (fderiv ℝ F z) w - (fderiv ℝ F (mv F p.1 z)) w + p.1 • (fderiv ℝ F (mv F p.1 z)) ((fderiv ℝ F z) w) -/ module
  refine ((isBigO_refl Prod.fst _).smul_isLittleO (y.trans_isBigO x.norm_right)).congr_left fun _ => ?_
  --> x✝ : ℝ × α
  --> ⊢ x✝.1 • (F (a x✝) - F (mv F x✝.1 (a x✝)) - (F (b x✝) - F (mv F x✝.1 (b x✝)))) = a x✝ - b x✝ - (mv F x✝.1 (a x✝) - mv F x✝.1 (b x✝)) - x✝.1 • (F (mv F x✝.1 (a x✝)) - F (mv F x✝.1 (b x✝)))
  simp only [mv]; /-> ⊢ x✝.1 • (F (a x✝) - F (a x✝ - x✝.1 • F (a x✝)) - (F (b x✝) - F (b x✝ - x✝.1 • F (b x✝)))) = a x✝ - b x✝ - (a x✝ - x✝.1 • F (a x✝) - (b x✝ - x✝.1 • F (b x✝))) - x✝.1 • (F (a x✝ - x✝.1 • F (a x✝)) - F (b x✝ - x✝.1 • F (b x✝))) -/ module
def Jd (F : Space → Space) (t : ℝ) (z : Space) : ℝ := (ContinuousLinearMap.id ℝ _ - t • fderiv ℝ F z).det
lemma Sm.J {α : Type} (h : Sm F) (a : ℝ × α → Space) : E1 (fun p => Jd F p.1 (a p)) (fun _ => 1) (fun p => -∑ k, _root_.dF F k k (mv F p.1 (a p))) := by
  have e (l k : Fin 3) := (Ex.cs (if l = k then 1 else 0)).add ((Ex.t ((h.dF k l).O _) ((h.dF k l).o h a)).cm (-1))
  --> e : ∀ (l k : Fin 3), Ex (fun x => 1) (fun p => (if l = k then 1 else 0) + -1 * (p.1 * _root_.dF F k l (a p))) (fun p => (if l = k then 1 else 0) + -1 * 0) fun p => 0 + -1 * _root_.dF F k l (mv F p.1 (a p))
  have m (i j k) := Ex.m1 (Ex.m1 (e 0 i) (e 1 j)) (e 2 k)
  refine ((((m 0 1 2).add (m 1 2 0)).add (m 2 0 1)).add ((((m 0 2 1).add (m 1 0 2)).add (m 2 1 0)).cm (-1))).cg (fun p => ?_) (by simp) (fun p => by simp [Fin.sum_univ_three]; /-> p : ℝ × α  ⊢ -_root_.dF F 0 0 (mv F p.1 (a p)) + -_root_.dF F 1 1 (mv F p.1 (a p)) + -_root_.dF F 2 2 (mv F p.1 (a p)) = -_root_.dF F 2 2 (mv F p.1 (a p)) + (-_root_.dF F 1 1 (mv F p.1 (a p)) + -_root_.dF F 0 0 (mv F p.1 (a p))) -/ ring)
  --> p : ℝ × α  ⊢ (long)
  rw [Jd, ContinuousLinearMap.det, ← LinearMap.det_toMatrix (EuclideanSpace.basisFun (Fin 3) ℝ).toBasis, Matrix.det_fin_three]
  simp [LinearMap.toMatrix_apply, _root_.dF, ee]; ring
def UU (x : X) := 1 + ∑ i, (∑ j, cu (x i-x j) + ∑ k ∈ .range 11, cu (x i-Rn k))
lemma FB.U : FB UU := (FB.k 1).add (.sum fun i => .add (.sum (FB.ee i)) (.sum fun _ => FB.en i _))
lemma UU1 (x) : 1 ≤ UU x := le_add_of_nonneg_right (by unfold cu; /-> ⊢ 0 ≤ ∑ i, (∑ j, 1 / ‖x i - x j‖ + ∑ k ∈ Finset.range 11, 1 / ‖x i - Rn k‖) -/ positivity)
lemma UU2 (x : X) (i) : ∑ j, cu (x i-x j) + ∑ k ∈ .range 11, cu (x i-Rn k) ≤ UU x :=
  le_add_of_nonneg_of_le zero_le_one (Finset.single_le_sum (f := fun i => ∑ j, cu (x i-x j) + ∑ k ∈ .range 11, cu (x i-Rn k)) (fun _ _ => by unfold cu; positivity) (Finset.mem_univ i))
def fn (F : Space → Space) (z : Space) := ∑ k ∈ .range 11, -Numerics.Zc k*fo (z-Rn k) (F z)
def Wp (F : Space → Space) (x : X) := ∑ i, (∑ j, 1/2*fo (x i-x j) (F (x i)-F (x j)) + fn F (x i))
def kq (F : Space → Space) (H : Space → ℝ) (z : Space) (ξ : Fin 3 → ℝ) (s : ℝ) := ∑ k, ξ k*(∑ l, dF F k l z*ξ l + fderiv ℝ H z (ee k)*s/2)
def MV (F : Space → Space) (t : ℝ) (x : X) : X := fun i => mv F t (x i)
def ww (H : Space → ℝ) (t : ℝ) (x : X) := exp (-1/2*∑ i, t*H (x i))
def e0 (c : ℝ) (x : X) (ξ : Fin 34 → Fin 3 → ℝ) (s : ℝ) := (∑ i, ∑ k, ξ i k^2)/2 + (Vp x+c)*s^2
def e1 (F : Space → Space) (H G : Space → ℝ) (c : ℝ) (x : X) (ξ : Fin 34 → Fin 3 → ℝ) (s : ℝ) := (∑ i, G (x i))*e0 c x ξ s + (∑ i, kq F H (x i) (ξ i) s + Wp F x*s^2)
def xi (F : Space → Space) (H : Space → ℝ) (t : ℝ) (x : X) (ξ : Fin 34 → Fin 3 → ℝ) (s : ℝ) (i k) := ξ i k - t*(∑ l, dF F k l (x i)*ξ i l + fderiv ℝ H (x i) (ee k)*s/2)
lemma Ole {α} {l : Filter α} {f g : α → ℝ} (a : ∀ p, 0 ≤ f p) (b : ∀ p, f p ≤ g p) : f =O[l] g := isBigO_of_le _ fun p => abs_le_abs_of_nonneg (a p) (b p)
abbrev PT := ℝ × X × (Fin 34 → Fin 3 → ℝ) × ℝ
lemma expand (f : Sm F) (h : Sm H) (z : ∀ k < 11, F (Rn k) = 0) (g : ∀ z, H z = ∑ k, dF F k k z + G z) (c : ℝ) {η : ℝ} (η0 : 0 < η) :
    ∀ᶠ t in 𝓝 (0:ℝ), ∀ x ξ s, ww H t x^2*e0 c x (xi F H t x ξ s) s ≤ |∏ i, Jd F t (x i)| * (e0 c (MV F t x) ξ s - t*e1 F H G c (MV F t x) ξ s + η*|t| * (∑ i, ∑ k, ξ i k^2 + UU (MV F t x)*s^2)) := by
  let U (p : PT) := UU (MV F p.1 p.2.1)
  let W (p : PT) := ∑ i, ∑ k, p.2.2.1 i k^2 + U p*p.2.2.2^2
  have U1 (p) : 1 ≤ U p := UU1 _
  have U0 (p : PT) : 0 ≤ U p*p.2.2.2^2 := mul_nonneg (zero_le_one.trans (U1 p)) (sq_nonneg _)
  have W0 (p) : 0 ≤ W p := add_nonneg (by positivity) (U0 p)
  have UW (p : PT) : U p*p.2.2.2^2 ≤ W p := le_add_of_nonneg_left (by positivity)
  have v1 (i j) := (f.cou (fun p : PT => p.2.1 i) (fun p => p.2.1 j)).mono (V := U) (Ole (fun _ => cu0 _) fun p => (UU2 _ i).trans' (le_add_of_le_of_nonneg (Finset.single_le_sum (f := fun j => cu (MV F p.1 p.2.1 i-MV F p.1 p.2.1 j)) (fun _ _ => cu0 _) (Finset.mem_univ j)) (Finset.sum_nonneg fun _ _ => cu0 _)))
  --> v1 : ∀ (i j : Fin 34), Ex U (fun p => cu (p.2.1 i - p.2.1 j)) (fun p => cu (mv F p.1 (p.2.1 i) - mv F p.1 (p.2.1 j))) fun p => -fo (mv F p.1 (p.2.1 i) - mv F p.1 (p.2.1 j)) (F (mv F p.1 (p.2.1 i)) - F (mv F p.1 (p.2.1 j)))
  have v2 (i k) (hk : k ∈ Finset.range 11) : Ex U (fun p => cu (p.2.1 i-Rn k)) (fun p => cu (mv F p.1 (p.2.1 i)-Rn k)) (fun p => -fo (mv F p.1 (p.2.1 i)-Rn k) (F (mv F p.1 (p.2.1 i)))) := by
    have z := z k (Finset.mem_range.1 hk)
    --> z : F (Rn k) = 0
    have m (t) : mv F t (Rn k) = Rn k := by simp [mv, z]
    have := f.cou (fun p : PT => p.2.1 i) (fun _ => Rn k)
    --> this : Ex (fun p => cu (mv F p.1 (p.2.1 i) - mv F p.1 (Rn k))) (fun p => cu (p.2.1 i - Rn k)) (fun p => cu (mv F p.1 (p.2.1 i) - mv F p.1 (Rn k))) fun p => -fo (mv F p.1 (p.2.1 i) - mv F p.1 (Rn k)) (F (mv F p.1 (p.2.1 i)) - F (mv F p.1 (Rn k)))
    simp only [m, z, sub_zero] at this
    --> this : Ex (fun p => cu (mv F p.1 (p.2.1 i) - Rn k)) (fun p => cu (p.2.1 i - Rn k)) (fun p => cu (mv F p.1 (p.2.1 i) - Rn k)) fun p => -fo (mv F p.1 (p.2.1 i) - Rn k) (F (mv F p.1 (p.2.1 i)))
    exact this.mono (Ole (fun _ => cu0 _) fun p => (UU2 _ i).trans' (le_add_of_nonneg_of_le (Finset.sum_nonneg fun _ _ => cu0 _) (Finset.single_le_sum (f := fun j => cu (MV F p.1 p.2.1 i-Rn j)) (fun _ _ => cu0 _) hk)))
  have v : Ex U (fun p => Vp p.2.1+c) (fun p => Vp (MV F p.1 p.2.1)+c) (fun p => -Wp F (MV F p.1 p.2.1)) :=
    ((Ex.sum .univ fun i _ => (Ex.sum .univ fun j _ => (v1 i j).cm (1/2)).add (Ex.sum _ fun k hk => (v2 i k hk).cm (-Numerics.Zc k))).add ((Ex.cs c).mono (Ole (fun _ => zero_le_one) U1))).cg (fun _ => rfl) (fun _ => rfl) fun p => by
      --> p : ℝ × X × (Fin 34 → Fin 3 → ℝ) × ℝ
      --> ⊢ ∑ i, (∑ i_1, 1 / 2 * -fo (mv F p.1 (p.2.1 i) - mv F p.1 (p.2.1 i_1)) (F (mv F p.1 (p.2.1 i)) - F (mv F p.1 (p.2.1 i_1))) + ∑ i_1 ∈ Finset.range 11, -Numerics.Zc i_1 * -fo (mv F p.1 (p.2.1 i) - Rn i_1) (F (mv F p.1 (p.2.1 i)))) + 0 = -Wp F (MV F p.1 p.2.1)
      simp only [Wp, fn, MV, mul_neg, Finset.sum_neg_distrib, ← neg_add, add_zero]
  have v := (v.mul (Ex.k (isBigO_refl (fun p : PT => p.2.2.2^2) _))).mono (Ole U0 UW)
  --> v : Ex W (fun p => (Vp p.2.1 + c) * p.2.2.2 ^ 2) (fun p => (Vp (MV F p.1 p.2.1) + c) * p.2.2.2 ^ 2) fun p => -Wp F (MV F p.1 p.2.1) * p.2.2.2 ^ 2 + (Vp (MV F p.1 p.2.1) + c) * 0
  have o1 (i k) : (fun p : PT => p.2.2.1 i k) =O[fl] fun p => √(W p) := isBigO_of_le _ fun p => (le_abs_self _).trans' <| abs_le_sqrt <| le_add_of_le_of_nonneg ((Finset.single_le_sum (f := fun k => p.2.2.1 i k^2) (fun _ _ => sq_nonneg _) (Finset.mem_univ k)).trans (Finset.single_le_sum (f := fun i => ∑ k, p.2.2.1 i k^2) (fun _ _ => by positivity) (Finset.mem_univ i))) (U0 p)
  have o2 : (fun p : PT => p.2.2.2) =O[fl] fun p => √(W p) := isBigO_of_le _ fun p => (le_abs_self _).trans' <| abs_le_sqrt <| (le_mul_of_one_le_left (sq_nonneg _) (U1 p)).trans (UW p)
  have T {u : Space → ℝ} (s : Sm u) (i) := Ex.t (s.O _) (s.o f fun p : PT => p.2.1 i)
  --> T : ∀ {u : Space → ℝ}, Sm u → ∀ (i : Fin 34), Ex (fun x => 1) (fun p => p.1 * u (p.2.1 i)) (fun x => 0) fun p => u (mv F p.1 (p.2.1 i))
  have k1 (i k) := (Ex.k (o1 i k)).add (((Ex.sum .univ fun l _ => Ex.m1 (T (f.dF k l) i) (Ex.k (o1 i l))).add ((Ex.m1 (T (h.dH k) i) (Ex.k o2)).cm (1/2))).cm (-1))
  have k2 (i) : Ex W (fun p => (∑ k, xi F H p.1 p.2.1 p.2.2.1 p.2.2.2 i k^2)/2) (fun p => (∑ k, p.2.2.1 i k^2)/2) (fun p => -kq F H (MV F p.1 p.2.1 i) (p.2.2.1 i) p.2.2.2) := by
    refine (((Ex.sum .univ fun k _ => (k1 i k).mul (k1 i k)).cm (1/2)).mono (Ole (fun _ => mul_self_nonneg _) fun p => (mul_self_sqrt (W0 p)).le)).cg ?_ ?_ ?_ <;> intro p <;> simp only [xi, kq, MV, Fin.sum_univ_three] <;> ring
  have J := Ex.prod .univ fun i => f.J fun p : PT => p.2.1 i
  --> J : E1 (fun p => ∏ i, Jd F p.1 (p.2.1 i)) (fun x => 1) fun p => ∑ i, -∑ k, dF F k k (mv F p.1 (p.2.1 i))
  have w := Ex.comp ((Ex.sum .univ fun i _ => T h i).cm (-1/2)) (hasDerivAt_exp _)
  --> w : E1 (fun p => rexp (-1 / 2 * ∑ i, p.1 * H (p.2.1 i))) (fun x => rexp (-1 / 2 * ∑ i, 0)) fun p => rexp (-1 / 2 * ∑ i, 0) * (-1 / 2 * ∑ i, H (mv F p.1 (p.2.1 i)))
  have A := Ex.m1 (Ex.m1 (Ex.comp J (hasDerivAt_inv one_ne_zero)) (Ex.m1 w w)) ((Ex.sum .univ fun i _ => k2 i).add v)
  have A : Ex W (fun p => ww H p.1 p.2.1^2*e0 c p.2.1 (xi F H p.1 p.2.1 p.2.2.1 p.2.2.2) p.2.2.2/∏ i, Jd F p.1 (p.2.1 i)) (fun p => e0 c (MV F p.1 p.2.1) p.2.2.1 p.2.2.2) (fun p => -e1 F H G c (MV F p.1 p.2.1) p.2.2.1 p.2.2.2) := by
    refine A.cg ?_ ?_ ?_ <;> intro p <;> simp only [ww, e0, e1, MV, g, Finset.sum_add_distrib, Finset.sum_neg_distrib, ← Finset.sum_div, Finset.sum_const_zero, mul_zero, exp_zero] <;> ring
  filter_upwards [eventually_comap.1 ((A.r.bound η0).and ((Ex.lim J).eventually (lt_mem_nhds one_pos)))] with t ht x ξ s
  --> t : ℝ
  --> ht : ∀ (a : ℝ × X × (Fin 34 → Fin 3 → ℝ) × ℝ), a.1 = t → ‖ww H a.1 a.2.1 ^ 2 * e0 c a.2.1 (xi F H a.1 a.2.1 a.2.2.1 a.2.2.2) a.2.2.2 / ∏ i, Jd F a.1 (a.2.1 i) - e0 c (MV F a.1 a.2.1) a.2.2.1 a.2.2.2 - a.1 * -e1 F H G c (MV F a.1 a.2.1) a.2.2.1 a.2.2.2‖ ≤ η * ‖a.1 * W a‖ ∧ 0 < ∏ i, Jd F a.1 (a.2.1 i)
  --> x : X;  ξ : Fin 34 → Fin 3 → ℝ;  s : ℝ
  obtain ⟨a, b⟩ := ht (t,x,ξ,s) rfl
  --> b : 0 < ∏ i, Jd F (t, x, ξ, s).1 ((t, x, ξ, s).2.1 i)
  rw [norm_mul, norm_of_nonneg (W0 _)] at a
  have a := (le_abs_self _).trans a
  dsimp only [W, U, norm_eq_abs] at a b
  --> b : 0 < ∏ i, Jd F t (x i)
  --> a : ww H t x ^ 2 * e0 c x (xi F H t x ξ s) s / ∏ i, Jd F t (x i) - e0 c (MV F t x) ξ s - t * -e1 F H G c (MV F t x) ξ s ≤ η * (|t| * (∑ i, ∑ k, ξ i k ^ 2 + UU (MV F t x) * s ^ 2))
  rw [abs_of_pos b, ← div_le_iff₀' b]; /-> ⊢ … / ∏ i, Jd F t (x i) ≤ … + … -/ linarith only [a]
lemma Sm.homeo (f : Sm F) : ∀ᶠ t in 𝓝 (0:ℝ), ∃ e : X ≃ₜ X, ⇑e = MV F t := by
  obtain ⟨K, k⟩ := f.lip
  --> K : NNReal;  k : LipschitzWith K F
  filter_upwards [(by fun_prop : Continuous fun t : ℝ => ‖t‖₊*K).continuousAt.eventually_lt (x₀ := 0) (continuousAt_const (y := 1)) (by simp)] with t ht
  --> t : ℝ;  ht : ‖t‖₊ * K < 1
  have a : ApproximatesLinearOn (mv F t) (ContinuousLinearEquiv.refl ℝ Space : Space →L[ℝ] Space) univ (‖t‖₊*K) := fun x _ y _ => by
    --> x : Space;  x✝¹ : x ∈ univ;  y : Space;  x✝ : y ∈ univ
    --> ⊢ ‖mv F t x - mv F t y - ↑(ContinuousLinearEquiv.refl ℝ Space) (x - y)‖ ≤ ↑(‖t‖₊ * K) * ‖x - y‖
    have : mv F t x-mv F t y-(x-y) = (-t) • (F x-F y) := by simp only [mv]; /-> ⊢ x - t • F x - (y - t • F y) - (x - y) = -t • (F x - F y) -/ module
    change ‖mv F t x-mv F t y-(x-y)‖ ≤ ‖t‖*K*_
    --> ⊢ ‖mv F t x - mv F t y - (x - y)‖ ≤ ‖t‖ * ↑K * ‖x - y‖
    grw [this, norm_smul, norm_neg, k.norm_sub_le, mul_assoc]
  exact ⟨.piCongrRight fun _ => a.toHomeomorph _ (.inr (by simpa using ht)), rfl⟩
lemma fo_le {d e : Space} {K : ℝ} (h : ‖e‖ ≤ K*‖d‖) : |fo d e| ≤ K*cu d := by
  have : |∑ k, d k*e k| ≤ ‖e‖*‖d‖ := by simpa [PiLp.inner_apply] using abs_real_inner_le_norm e d
  by_cases z : d = 0
  --> z : d = 0
  · simp [z, fo, cu]
  --> z : ¬d = 0
  have z := norm_pos_iff.2 z
  --> z : 0 < ‖d‖
  rw [fo, abs_mul, abs_pow, abs_of_nonneg (cu0 _), cu]
  --> ⊢ |∑ k, d.ofLp k * e.ofLp k| * (1 / ‖d‖) ^ 3 ≤ K * (1 / ‖d‖)
  grw [this, h]; apply le_of_eq; /-> ⊢ K * ‖d‖ * ‖d‖ * (1 / ‖d‖) ^ 3 = K * (1 / ‖d‖) -/ field_simp
lemma Sm.fo {E : Type} [NormedAddCommGroup E] [NormedSpace ℝ E] [MeasureSpace E] [BorelSpace E] [IsFiniteMeasureOnCompacts (volume : Measure E)] (f : Sm F) {a b : E → Space} (l : LI fun x => cu (a x-b x)) (ha : Measurable a) (hb : Measurable b) : LI fun x => fo (a x-b x) (F (a x)-F (b x)) := by
  obtain ⟨K, k⟩ := f.lip
  --> K : NNReal;  k : LipschitzWith K F
  have := f.1.continuous
  --> this : Continuous F
  exact (l.cm K).mono (by unfold _root_.fo; fun_prop) fun x => fo_le (k.norm_sub_le _ _)
lemma Sm.fn (f : Sm F) (z : ∀ k < 11, F (Rn k) = 0) : LI (fn F) := fun K c => integrable_finset_sum _ fun k hk => by
  --> ⊢ Integrable (fun a => -Numerics.Zc k * _root_.fo (a - Rn k) (F a)) (volume.restrict K)
  simpa only [z k (Finset.mem_range.1 hk), sub_zero] using (f.fo (li_cu.sh (Rn k)) (by fun_prop) (by fun_prop)).cm (-Numerics.Zc k) K c
lemma Sm.fm (f : Sm F) : Measurable (_root_.fn F) := by
  have := f.1.continuous
  --> this : Continuous F
  unfold _root_.fn _root_.fo; /-> ⊢ Measurable fun z => ∑ k ∈ Finset.range 11, -Numerics.Zc k * ((∑ k_1, (z - Rn k).ofLp k_1 * (F z).ofLp k_1) * cu (z - Rn k) ^ 3) -/ fun_prop
lemma Tst.kq {ψ : X → ℝ} (t : Tst ψ) (f : Sm F) (h : Sm H) (i) : Integrable fun x => kq F H (x i) (DD ψ x i) (ψ x) := by
  have := t.c; have := t.cd; have := h.D.1.continuous; have := fun k l => (f.dF k l).1.continuous
  --> this✝² : Continuous ψ;  this✝¹ : ∀ (i : Fin 34) (k : Fin 3), Continuous fun x => DD ψ x i k
  --> this✝ : Continuous (fderiv ℝ H);  this : ∀ (k l : Fin 3), Continuous (dF F k l)
  exact t.i (Continuous.li (by unfold _root_.kq; fun_prop)) (by simp +contextual [_root_.kq, DD])
lemma Tst.e1 {ψ : X → ℝ} (t : Tst ψ) (f : Sm F) (h : Sm H) (z : ∀ k < 11, F (Rn k) = 0) (cg : Continuous G) (c) : Integrable fun x => e1 F H G c x (DD ψ x) (ψ x) := by
  refine Integrable.fun_add (t.i (LI.mul (fun _ _ => (t.e c).restrict) (by fun_prop)) (by simp +contextual [e0, DD])) ((integrable_finset_sum _ fun i _ => t.kq f h i).fun_add (t.w ?_))
  --> ⊢ LI (Wp F)
  exact .sum fun i => .add (.sum fun j => (f.fo (FB.ee i j).1 (by fun_prop) (by fun_prop)).cm _) ((f.fn z).at f.fm i)
lemma virial (f : Sm F) (h : Sm H) (z : ∀ k < 11, F (Rn k) = 0) (g : ∀ z, H z = ∑ k, dF F k k z + G z) (cg : Continuous G) {c : ℝ} (P : Posi c) {δ : ℝ} (d0 : 0 < δ) :
    ∃ ε > 0, ∀ ψ, Tst ψ → Pauli 17 ψ → ∫ x, ψ x^2 = 1 → ∫ x, en c ψ x ≤ ε → ∫ x, e1 F H G c x (DD ψ x) (ψ x) ≤ 2*δ := by
  obtain ⟨B, B0, hB⟩ : ∃ B > 0, ∀ ψ, Tst ψ → ∫ x, ψ x^2 = 1 → ∫ x, en c ψ x ≤ 1 → ∫ x, (kin ψ x+UU x*ψ x^2) ≤ B := by
    obtain ⟨A, a⟩ := (FB.V.add (.k c)).2 (1/4) (by norm_num)
    --> A : ℝ
    --> a : ∀ (ψ : X → ℝ), Tst ψ → ∫ (x : X), ψ x ^ 2 = 1 → |∫ (x : X), (fun x => Vp x + c) x * ψ x ^ 2| ≤ (1 / 4 * ∫ (x : X), kin ψ x) + A
    obtain ⟨B, b⟩ := FB.U.2 1 one_pos
    --> B : ℝ
    --> b : ∀ (ψ : X → ℝ), Tst ψ → ∫ (x : X), ψ x ^ 2 = 1 → |∫ (x : X), UU x * ψ x ^ 2| ≤ (1 * ∫ (x : X), kin ψ x) + B
    refine ⟨max 1 (8+8*A+B), by positivity, fun ψ t n e => le_max_of_le_right ?_⟩
    --> ψ : X → ℝ;  t : Tst ψ;  n : ∫ (x : X), ψ x ^ 2 = 1;  e : ∫ (x : X), en c ψ x ≤ 1
    --> ⊢ ∫ (x : X), kin ψ x + UU x * ψ x ^ 2 ≤ 8 + 8 * A + B
    unfold en at e
    --> e : ∫ (x : X), kin ψ x / 2 + (Vp x + c) * ψ x ^ 2 ≤ 1
    rw [integral_add (t.k.div_const 2) (t.w (FB.V.1.add (.k c))), integral_div] at e
    --> e : (∫ (a : X), kin ψ a) / 2 + ∫ (a : X), (Vp a + c) * ψ a ^ 2 ≤ 1
    rw [integral_add t.k (t.w FB.U.1)]
    --> ⊢ (∫ (a : X), kin ψ a) + ∫ (a : X), UU a * ψ a ^ 2 ≤ 8 + 8 * A + B
    linarith [(abs_le.1 (a ψ t n)).1, (abs_le.1 (b ψ t n)).2]
  obtain ⟨t, t0, ex, e, he⟩ := ((expand f h z g c (div_pos d0 B0)).and f.homeo).exists_gt
  --> t : ℝ;  t0 : 0 < t
  --> ex : ∀ (x : X) (ξ : Fin 34 → Fin 3 → ℝ) (s : ℝ), ww H t x ^ 2 * e0 c x (xi F H t x ξ s) s ≤ |∏ i, Jd F t (x i)| * (e0 c (MV F t x) ξ s - t * e1 F H G c (MV F t x) ξ s + δ / B * |t| * (∑ i, ∑ k, ξ i k ^ 2 + UU (MV F t x) * s ^ 2))
  --> e : X ≃ₜ X;  he : ⇑e = MV F t
  refine ⟨min 1 (t*δ), by positivity, fun ψ T A n l => ?_⟩
  --> ψ : (Fin 34 → Space) → ℝ;  T : Tst ψ;  A : Pauli 17 ψ;  n : ∫ (x : Fin 34 → Space), ψ x ^ 2 = 1
  --> l : ∫ (x : X), en c ψ x ≤ min 1 (t * δ)
  let φ (x : X) := ww H t x*ψ (MV F t x)
  have Tφ : Tst φ := by
    constructor
    --> ⊢ ContDiff ℝ (↑⊤) φ
    · have := f.1; have := h.1; have := T.1; unfold φ ww MV mv; /-> this✝¹ : ContDiff ℝ (↑⊤) F;  this✝ : ContDiff ℝ (↑⊤) H;  this : ContDiff ℝ (↑⊤) ψ  ⊢ ContDiff ℝ ↑⊤ fun x => rexp (-1 / 2 * ∑ i, t * H (x i)) * ψ fun i => x i - t • F (x i) -/ fun_prop
    --> ⊢ HasCompactSupport φ
    · simp only [φ, ← he]; /-> ⊢ HasCompactSupport fun x => ww H t x * ψ (e x) -/ exact (T.2.comp_homeomorph e).mul_left
  have p := P φ Tφ fun a b n e x => by
    --> he : ⇑e✝ = MV F t;  a b : Fin 34;  n : a ≠ b;  e : ↑a < 17 ↔ ↑b < 17;  x : Fin 34 → Space
    --> ⊢ φ (x ∘ ⇑(Equiv.swap a b)) = -φ x
    simp only [φ]; rw [← mul_neg, ← A a b n e]; congr 1
    --> ⊢ ww H t (x ∘ ⇑(Equiv.swap a b)) = ww H t x
    simp only [ww, Function.comp, Equiv.sum_comp (Equiv.swap a b) (fun i => t*H (x i))]
  --> p : 0 ≤ ∫ (x : X), en c φ x
  let M (x : X) : X →L[ℝ] X := .pi fun i => (ContinuousLinearMap.id ℝ _ - t • fderiv ℝ F (x i)).comp (.proj i)
  have dM (x) : HasFDerivAt (MV F t) (M x) x := hasFDerivAt_pi.2 fun i => (f.md t _).comp x (hasFDerivAt_apply (𝕜 := ℝ) i x)
  have d (x i k) : DD φ x i k = ww H t x*xi F H t x (DD ψ (MV F t x)) (ψ (MV F t x)) i k := by
    have w : HasFDerivAt φ _ x := (((HasFDerivAt.fun_sum (u := .univ) fun i _ => ((h.d _).comp x (hasFDerivAt_apply (𝕜 := ℝ) i x)).const_mul t).const_mul (-1/2)).exp).fun_mul ((T.d _).comp x (dM x))
    --> w : HasFDerivAt φ (rexp (-1 / 2 * ∑ i, t * (H ∘ fun f => f i) x) • fderiv ℝ ψ (MV F t x) ∘SL M x + ψ (MV F t x) • rexp (-1 / 2 * ∑ i, t * (H ∘ fun f => f i) x) • (-1 / 2) • ∑ i, t • fderiv ℝ H (x i) ∘SL ContinuousLinearMap.proj i) x
    have m : M x (Pi.single i (ee k)) = Pi.single i (ee k) - t • (Pi.single i (fderiv ℝ F (x i) (ee k)) : X) := by
      funext j; /-> j : Fin 34  ⊢ (M x) (Pi.single i (ee k)) j = (Pi.single i (ee k) - t • Pi.single i ((fderiv ℝ F (x i)) (ee k))) j -/ by_cases e : j = i <;> simp [M, e]
    have s : ∑ j, t*fderiv ℝ H (x j) ((Pi.single i (ee k) : X) j) = t*fderiv ℝ H (x i) (ee k) := by
      rw [Fintype.sum_eq_single i] <;> simp +contextual
    have q : fderiv ℝ ψ (MV F t x) (Pi.single i (fderiv ℝ F (x i) (ee k))) = ∑ l, dF F k l (x i)*DD ψ (MV F t x) i l := by
      rw [Fin.sum_univ_three]; /-> ⊢ … = dF F k 0 (x i) * DD ψ (MV F t x) i 0 + dF F k 1 (x i) * DD ψ (MV F t x) i 1 + dF F k 2 (x i) * DD ψ (MV F t x) i 2 -/ exact lin3 ((fderiv ℝ ψ (MV F t x)).comp (.single ℝ (fun _ => Space) i)) _
    rw [DD, w.fderiv]; simp [m, s, q, xi, ww, DD]; ring
  have i1 := (T.e1 f h z cg c).const_mul t
  --> i1 : Integrable (fun x => t * e1 F H G c x (DD ψ x) (ψ x)) volume
  have i2 := (T.k.fun_add (T.w FB.U.1)).const_mul (δ/B*|t|)
  --> i2 : Integrable (fun x => δ / B * |t| * (kin ψ x + UU x * ψ x ^ 2)) volume
  let K (x) := en c ψ x - t*e1 F H G c x (DD ψ x) (ψ x) + δ/B*|t| * (kin ψ x+UU x*ψ x^2)
  have c1 := integral_image_eq_integral_abs_det_fderiv_smul volume .univ (fun x _ => (dM x).hasFDerivWithinAt) (he ▸ e.injective).injOn K
  --> c1 : ∫ (x : X) in MV F t '' univ, K x = ∫ (x : X) in univ, |(M x).det| • K (MV F t x)
  have c2 := integrableOn_image_iff_integrableOn_abs_det_fderiv_smul volume .univ (fun x _ => (dM x).hasFDerivWithinAt) (he ▸ e.injective).injOn K
  --> c2 : IntegrableOn K (MV F t '' univ) volume ↔ IntegrableOn (fun x => |(M x).det| • K (MV F t x)) univ volume
  simp only [image_univ, (he ▸ e.surjective).range_eq, Measure.restrict_univ, integrableOn_univ, M, ContinuousLinearMap.det_pi] at c1 c2
  --> c1 : ∫ (x : X), K x = ∫ (x : X), |∏ i, (ContinuousLinearMap.id ℝ Space - t • fderiv ℝ F (x i)).det| • K (MV F t x)
  --> c2 : Integrable K volume ↔ Integrable (fun x => |∏ i, (ContinuousLinearMap.id ℝ Space - t • fderiv ℝ F (x i)).det| • K (MV F t x)) volume
  have q := p.trans (integral_mono (Tφ.e c) (c2.1 (((T.e c).sub i1).add i2)) fun x => by
    --> x : X  ⊢ en c φ x ≤ |∏ i, (ContinuousLinearMap.id ℝ Space - t • fderiv ℝ F (x i)).det| • K (MV F t x)
    refine le_trans (le_of_eq ?_) (ex x (DD ψ (MV F t x)) (ψ (MV F t x)))
    --> ⊢ en c φ x = ww H t x ^ 2 * e0 c x (xi F H t x (DD ψ (MV F t x)) (ψ (MV F t x))) (ψ (MV F t x))
    simp only [en, kin, d, e0, mul_pow, ← Finset.mul_sum]; simp only [φ]; /-> ⊢ (ww H t x ^ 2 * ∑ i, ∑ i_1, xi F H t x (DD ψ (MV F t x)) (ψ (MV F t x)) i i_1 ^ 2) / 2 + (Vp x + c) * (ww H t x * ψ (MV F t x)) ^ 2 = ww H t x ^ 2 * ((∑ i, ∑ k, xi F H t x (DD ψ (MV F t x)) (ψ (MV F t x)) i k ^ 2) / 2 + (Vp x + c) * ψ (MV F t x) ^ 2) -/ ring)
  --> q : 0 ≤ ∫ (x : X), |∏ i, (ContinuousLinearMap.id ℝ Space - t • fderiv ℝ F (x i)).det| • K (MV F t x)
  rw [← c1, integral_add ((T.e c).sub' i1) i2, integral_sub (T.e c) i1, integral_const_mul, integral_const_mul, abs_of_pos t0] at q
  --> q : 0 ≤ ((∫ (a : X), en c ψ a) - t * ∫ (a : X), e1 F H G c a (DD ψ a) (ψ a)) + δ / B * t * ∫ (a : X), kin ψ a + UU a * ψ a ^ 2
  rw [le_min_iff] at l
  --> l : ∫ (x : X), en c ψ x ≤ 1 ∧ ∫ (x : X), en c ψ x ≤ t * δ
  grw [hB ψ T n l.1, l.2] at q
  --> q : 0 ≤ (t * δ - t * ∫ (a : X), e1 F H G c a (DD ψ a) (ψ a)) + δ / B * t * B
  rw [show δ/B*t*B = t*δ by field_simp] at q
  --> q : 0 ≤ (t * δ - t * ∫ (a : X), e1 F H G c a (DD ψ a) (ψ a)) + t * δ
  nlinarith only [q, t0]
end
noncomputable section
open MeasureTheory Real Set Filter Topology Numerics
def sg : ℕ → ℝ → ℝ
  | 0 => fun t => t*smoothTransition (t*10^80)
  | n+1 => fun t => ∫ x in 0..t, ((n:ℝ)+2)*sg n x
lemma sg_s (n) : ContDiff ℝ (⊤ : ℕ∞) (sg n) := by
  induction n with
  --> ⊢ ContDiff ℝ (↑⊤) (sg 0)
  | zero => exact contDiff_id.mul (smoothTransition.contDiff.comp (by fun_prop))
  | succ n h =>
    --> h : ContDiff ℝ (↑⊤) (sg n)  ⊢ ContDiff ℝ (↑⊤) (sg (n + 1))
    have d (t) : HasDerivAt (sg (n+1)) (((n:ℝ)+2)*sg n t) t := ((continuous_const.mul h.continuous).integral_hasStrictDerivAt 0 t).hasDerivAt
    refine contDiff_infty_iff_deriv.2 ⟨fun t => (d t).differentiableAt, ?_⟩
    --> ⊢ ContDiff ℝ (↑⊤) (deriv (sg (n + 1)))
    rw [funext fun t => (d t).deriv]; /-> ⊢ ContDiff ℝ ↑⊤ fun t => (↑n + 2) * sg n t -/ fun_prop
lemma sg_d (n t) : HasDerivAt (sg (n+1)) (((n:ℝ)+2)*sg n t) t := ((continuous_const.mul (sg_s n).continuous).integral_hasStrictDerivAt 0 t).hasDerivAt
lemma sg_z (n) : ∀ t ≤ 0, sg n t = 0 := by
  induction n with
  --> ⊢ ∀ t ≤ 0, sg 0 t = 0
  | zero => intro t h; simp only [sg]; /-> t : ℝ;  h : t ≤ 0  ⊢ t * (t * 10 ^ 80).smoothTransition = 0 -/ rw [smoothTransition.zero_of_nonpos (by linarith), mul_zero]
  | succ n ih =>
    --> ih : ∀ t ≤ 0, sg n t = 0  ⊢ ∀ t ≤ 0, sg (n + 1) t = 0
    intro t h; simp only [sg]
    --> t : ℝ;  h : t ≤ 0  ⊢ ∫ (x : ℝ) in 0..t, (↑n + 2) * sg n x = 0
    rw [intervalIntegral.integral_congr (g := fun _ => 0) fun x hx => by simp [ih x (hx.2.trans (max_le le_rfl h))]]; /-> ⊢ ∫ (x : ℝ) in 0..t, 0 = 0 -/ simp
lemma pp_d (n : ℕ) (t : ℝ) : HasDerivAt (fun t : ℝ => max t 0^(n+1+1)) (((n:ℝ)+2)*max t 0^(n+1)) t := by
  refine hasDerivAt_of_hasDerivAt_of_ne' (x := 0) (g := fun t : ℝ => ((n:ℝ)+2)*max t 0^(n+1)) (fun y h => ?_) (by fun_prop) (by fun_prop) t
  --> y : ℝ;  h : y ≠ 0  ⊢ HasDerivAt (fun t => max t 0 ^ (n + 1 + 1)) ((↑n + 2) * max y 0 ^ (n + 1)) y
  rcases h.lt_or_gt with h | h
  --> h : y < 0
  · exact ((hasDerivAt_const y (0:ℝ)).congr_of_eventuallyEq ((gt_mem_nhds h).mono fun x hx => by simp [hx.le])).congr_deriv (by simp [h.le])
  --> h : 0 < y
  · exact ((hasDerivAt_pow (n+2) y).congr_of_eventuallyEq ((lt_mem_nhds h).mono fun x hx => by simp [hx.le])).congr_deriv (by simp [h.le])
lemma mvt {f d : ℝ → ℝ} (h : ∀ x, HasDerivAt f (d x) x) {a b x y C : ℝ} (hx : x ∈ Icc a b) (hy : y ∈ Icc a b) (l : ∀ x ∈ Icc a b, |d x| ≤ C) : |f y-f x| ≤ C*|y-x| :=
  (convex_Icc a b).norm_image_sub_le_of_norm_hasDerivWithin_le (fun x _ => (h x).hasDerivWithinAt) l hx hy
lemma sg_e (n) (hn : n ≤ 2) (t) (ht : t ≤ 7) : |sg n t-max t 0^(n+1)| ≤ 28^n/10^80 := by
  induction n generalizing t with
  | zero =>
    --> hn : 0 ≤ 2  ⊢ |sg 0 t - max t 0 ^ (0 + 1)| ≤ 28 ^ 0 / 10 ^ 80
    rcases le_total t 0 with h | h
    --> h : t ≤ 0
    · simp [sg_z _ _ h, h]
    --> h : 0 ≤ t
    simp only [sg, max_eq_left h, zero_add, pow_one, pow_zero]
    --> ⊢ |t * (t * 10 ^ 80).smoothTransition - t| ≤ 1 / 10 ^ 80
    rcases le_total 1 (t*10^80) with g | g
    --> g : 1 ≤ t * 10 ^ 80
    · simp [smoothTransition.one_of_one_le g]
    --> g : t * 10 ^ 80 ≤ 1
    have x := mul_nonneg h (smoothTransition.nonneg (t*10^80)); have y := mul_le_of_le_one_right h (smoothTransition.le_one (t*10^80))
    --> x : 0 ≤ t * (t * 10 ^ 80).smoothTransition;  y : t * (t * 10 ^ 80).smoothTransition ≤ t
    exact (abs_sub_le_of_nonneg_of_le x y h le_rfl).trans ((le_div_iff₀ (by positivity)).2 g)
  | succ n ih =>
    --> ih : n ≤ 2 → ∀ t ≤ 7, |sg n t - max t 0 ^ (n + 1)| ≤ 28 ^ n / 10 ^ 80;  hn : n + 1 ≤ 2
    --> ⊢ |sg (n + 1) t - max t 0 ^ (n + 1 + 1)| ≤ 28 ^ (n + 1) / 10 ^ 80
    rcases le_total t 0 with h | h
    --> h : t ≤ 0
    · simp [sg_z _ _ h, h]; /-> ⊢ 0 ≤ 28 ^ (n + 1) / 10 ^ 80 -/ positivity
    --> h : 0 ≤ t
    have l : (n:ℝ) ≤ 2 := by norm_cast; /-> ⊢ n ≤ 2 -/ omega
    have := mvt (C := (2+2)*(28^n/10^80)) (fun t => (sg_d n t).fun_sub (pp_d n t)) (left_mem_Icc.2 h) (right_mem_Icc.2 h) fun x hx => by
      --> x : ℝ;  hx : x ∈ Icc 0 t
      --> ⊢ |(↑n + 2) * sg n x - (↑n + 2) * max x 0 ^ (n + 1)| ≤ (2 + 2) * (28 ^ n / 10 ^ 80)
      rw [← mul_sub, abs_mul, abs_of_nonneg (by positivity)]; /-> ⊢ (↑n + 2) * |sg n x - max x 0 ^ (n + 1)| ≤ (2 + 2) * (28 ^ n / 10 ^ 80) -/ grw [ih (by omega) x (hx.2.trans ht), l]
    --> this : |sg (n + 1) t - max t 0 ^ (n + 1 + 1) - (sg (n + 1) 0 - max 0 0 ^ (n + 1 + 1))| ≤ (2 + 2) * (28 ^ n / 10 ^ 80) * |t - 0|
    rw [sg_z _ 0 le_rfl, max_self, zero_pow (by omega), sub_zero, sub_zero, sub_zero, abs_of_nonneg h] at this
    --> this : |sg (n + 1) t - max t 0 ^ (n + 1 + 1)| ≤ (2 + 2) * (28 ^ n / 10 ^ 80) * t
    grw [this, ht]; apply le_of_eq; /-> ⊢ (2 + 2) * (28 ^ n / 10 ^ 80) * 7 = 28 ^ (n + 1) / 10 ^ 80 -/ ring
def SS (c n : ℕ) (q : ℝ) := ∑ k ∈ .range nk, co c k*sg n (kn k-q)
@[fun_prop] lemma SS_s (c n) : ContDiff ℝ (⊤ : ℕ∞) (SS c n) := by have := sg_s n; unfold SS; /-> this : ContDiff ℝ (↑⊤) (sg n)  ⊢ ContDiff ℝ ↑⊤ fun q => ∑ k ∈ Finset.range nk, co c k * sg n (kn k - q) -/ fun_prop
@[fun_prop] lemma SS_c (c n) : Continuous (SS c n) := (SS_s c n).continuous
lemma sum_d {f g : ℝ → ℝ} {a : ℝ} (h : ∀ t, HasDerivAt f (a*g t) t) (c q) : HasDerivAt (fun q => ∑ k ∈ .range nk, co c k*f (kn k-q)) (-a*∑ k ∈ .range nk, co c k*g (kn k-q)) q := by
  rw [Finset.mul_sum]
  --> ⊢ HasDerivAt … (∑ i ∈ Finset.range nk, -a * (co c i * g (kn i - q))) q
  exact .fun_sum fun k _ => (((h _).comp_const_sub (kn k) q).const_mul _).congr_deriv (by ring)
lemma SS_d (c n q) : HasDerivAt (SS c (n+1)) (-((n:ℝ)+2)*SS c n q) q := sum_d (sg_d n) c q
lemma spl_e (c n) {a b q} (h : q ∈ Icc a b) : |spl c n q-spl c n ((a+b)/2)| ≤ rad c n a b := by
  have m : (a+b)/2 ∈ Icc a b := by constructor <;> linarith [h.1, h.2]
  induction n generalizing q with
  | zero =>
    --> ⊢ |spl c 0 q - spl c 0 ((a + b) / 2)| ≤ rad c 0 a b
    rw [rad, if_pos rfl, spl, spl, ← Finset.sum_sub_distrib]
    --> ⊢ |∑ x ∈ Finset.range nk, (co c x * max (kn x - q) 0 ^ (0 + 1) - co c x * max (kn x - (a + b) / 2) 0 ^ (0 + 1))| ≤ ∑ k ∈ Finset.range nk, |co c k| * (max (kn k - a) 0 - max (kn k - b) 0)
    refine (Finset.abs_sum_le_sum_abs _ _).trans (Finset.sum_le_sum fun k _ => ?_)
    --> k : ℕ;  x✝ : k ∈ Finset.range nk
    --> ⊢ |co c k * max (kn k - q) 0 ^ (0 + 1) - co c k * max (kn k - (a + b) / 2) 0 ^ (0 + 1)| ≤ …
    rw [← mul_sub, abs_mul]; gcongr 1
    --> ⊢ |max (kn k - q) 0 ^ (0 + 1) - max (kn k - (a + b) / 2) 0 ^ (0 + 1)| ≤ max (kn k - a) 0 - max (kn k - b) 0
    simp only [zero_add, pow_one, mem_Icc] at *; /-> m : a ≤ (a + b) / 2 ∧ (a + b) / 2 ≤ b;  h : a ≤ q ∧ q ≤ b  ⊢ |max (kn k - q) 0 - max (kn k - (a + b) / 2) 0| ≤ max (kn k - a) 0 - max (kn k - b) 0 -/ grind
  | succ n ih =>
    --> ih : ∀ {q : ℝ}, q ∈ Icc a b → |spl c n q - spl c n ((a + b) / 2)| ≤ rad c n a b
    --> ⊢ |spl c (n + 1) q - spl c (n + 1) ((a + b) / 2)| ≤ rad c (n + 1) a b
    rw [rad, if_neg (by omega), Nat.add_sub_cancel]
    --> ⊢ … ≤ (↑(n + 1) + 1) * (|spl c n ((a + b) / 2)| + rad c n a b) * ((b - a) / 2)
    have p := (abs_nonneg _).trans (ih m)
    --> p : 0 ≤ rad c n a b
    refine (mvt (f := spl c (n+1)) (d := fun q => -((n:ℝ)+2)*spl c n q) (C := ((n:ℝ)+2)*(|spl c n ((a+b)/2)| + rad c n a b)) (sum_d (pp_d n) c) m h fun x hx => ?_).trans ?_
    --> x : ℝ;  hx : x ∈ Icc a b
    --> ⊢ |-(↑n + 2) * spl c n x| ≤ (↑n + 2) * (|spl c n ((a + b) / 2)| + rad c n a b)
    · rw [abs_mul, abs_neg, abs_of_nonneg (by positivity)]; gcongr 1
      --> ⊢ |spl c n x| ≤ |spl c n ((a + b) / 2)| + rad c n a b
      linarith [(abs_sub_abs_le_abs_sub _ _).trans (ih hx)]
    --> ⊢ (↑n + 2) * … * |q - (a + b) / 2| ≤ (↑(n + 1) + 1) * (|spl c n ((a + b) / 2)| + rad c n a b) * ((b - a) / 2)
    rw [show ((n+1:ℕ):ℝ)+1 = n+2 by push_cast; ring]; gcongr 1
    --> ⊢ |q - (a + b) / 2| ≤ (b - a) / 2
    rw [abs_le]; /-> ⊢ -((b - a) / 2) ≤ q - (a + b) / 2 ∧ q - (a + b) / 2 ≤ (b - a) / 2 -/ constructor <;> linarith [h.1, h.2]
lemma ml_le (n) {a b r l y : ℝ} (p : 0 ≤ a) (h : r ∈ Icc a b) (g : l ≤ y) : ml n a b l ≤ r^n*y := by
  have q := p.trans h.1
  --> q : 0 ≤ r
  grw [← g]
  --> ⊢ ml n a b l ≤ r ^ n * l
  rcases le_total 0 l with s | s
  --> s : 0 ≤ l
  · exact min_le_of_left_le (by grw [h.1])
  --> s : l ≤ 0
  · exact min_le_of_right_le (mul_le_mul_of_nonpos_right (by grw [h.2]) s)
lemma le_mh (n) {a b r l y : ℝ} (p : 0 ≤ a) (h : r ∈ Icc a b) (g : y ≤ l) : r^n*y ≤ mh n a b l := by
  simpa [ml, mh] using ml_le n p h (neg_le_neg g)
lemma mon {f : ℕ → ℝ} {n} (h : ∀ i < n, f i ≤ f (i+1)) {i j} (a : i ≤ j) (b : j ≤ n) : f i ≤ f j := …  -- left out, as it's much like another proof
def ix (r : ℝ) := Nat.findGreatest (fun i => rg i < r) (40*nc-1)
lemma ix_mono : Monotone ix := fun _ _ h => Nat.findGreatest_mono_left (fun _ g => lt_of_lt_of_le g h) _
lemma ix_le (r) : ix r ≤ 40*nc-1 := Nat.findGreatest_le _
lemma ix_m (f : ℕ → ℝ) : Measurable fun r => f (ix r) := measurable_from_nat.comp ix_mono.measurable
lemma ix_b (f : ℕ → ℝ) : ∃ C, ∀ r, |f (ix r)| ≤ C := ⟨∑ i ∈ .Iic (40*nc-1), |f i|, fun r => Finset.single_le_sum (f := fun i => |f i|) (fun _ _ => abs_nonneg _) (Finset.mem_Iic.2 (ix_le r))⟩
lemma ix_i (f : ℕ → ℝ → ℝ) (c : ∀ i, Continuous (f i)) (a b) : Integrable (fun r => f (ix r) r) (volume.restrict (Ioc a b)) := by
  refine (nint (f := fun r => ∑ i ∈ .Iic (40*nc-1), |f i r|) (by fun_prop)).mono' ?_ (.of_forall fun r => Finset.single_le_sum (f := fun i => |f i r|) (fun _ _ => abs_nonneg _) (Finset.mem_Iic.2 (ix_le r)))
  --> ⊢ AEStronglyMeasurable (fun r => f (ix r) r) (volume.restrict (Ioc a b))
  exact ((measurable_from_prod_countable_left (f := fun p : ℝ × ℕ => f p.2 p.1) fun i => (c i).measurable).comp (measurable_id.prodMk ix_mono.measurable)).aestronglyMeasurable
def cA (i : ℕ) (r : ℝ) := if i = 0 then 500*r^2 else ca i
def cB (i : ℕ) := if i = 0 then 0 else cb i
def cV (i : ℕ) (r : ℝ) := if i = 0 then -10^12*r-5*10^20*r^2 else cv i
@[fun_prop] lemma cA_c (i) : Continuous (cA i) := by unfold cA; /-> ⊢ Continuous fun r => if i = 0 then 500 * r ^ 2 else ca i -/ split <;> fun_prop
@[fun_prop] lemma cV_c (i) : Continuous (cV i) := by unfold cV; /-> ⊢ Continuous fun r => if i = 0 then -10 ^ 12 * r - 5 * 10 ^ 20 * r ^ 2 else cv i -/ split <;> fun_prop
def ft (f : ℕ → ℝ) (r : ℝ) := if r ≤ 5 then f (ix r/40) else 0
lemma pbad_ok {n al m w l h u v e z a b d} (H : pbad n al m w l h u v e z a b = 0) (p : 0 ≤ a) (i : d ∈ Icc a b) : ∃ a b, 0 ≤ a ∧ d ∈ Icc a b ∧ pleaf (need al m w l h a b) u v e z a = 0 := by
  induction n generalizing a b with
  --> H : pbad 0 al m w l h u v e z a b = 0
  | zero => rw [pbad] at H; /-> H : (if 0 = 0 then 1 else if pleaf (need al m w l h a b) u v e z a = 0 then 0 else pbad (0 - 1) al m w l h u v e z a ((a + b) / 2) + pbad (0 - 1) al m w l h u v e z ((a + b) / 2) b) = 0 -/ simp at H
  | succ n ih =>
    --> ih : ∀ {a b : ℝ}, pbad n al m w l h u v e z a b = 0 → 0 ≤ a → d ∈ Icc a b → ∃ a b, 0 ≤ a ∧ d ∈ Icc a b ∧ pleaf (need al m w l h a b) u v e z a = 0
    --> H : pbad (n + 1) al m w l h u v e z a b = 0
    rw [pbad, if_neg (by omega), Nat.add_sub_cancel] at H
    --> H : (if pleaf (need al m w l h a b) u v e z a = 0 then 0 else pbad n al m w l h u v e z a ((a + b) / 2) + pbad n al m w l h u v e z ((a + b) / 2) b) = 0
    split at H
    --> h✝ : pleaf (need al m w l h a b) u v e z a = 0;  H : 0 = 0
    · exact ⟨a, b, p, i, ‹_›⟩
    --> h✝ : ¬pleaf (need al m w l h a b) u v e z a = 0
    --> H : pbad n al m w l h u v e z a ((a + b) / 2) + pbad n al m w l h u v e z ((a + b) / 2) b = 0
    rw [Nat.add_eq_zero_iff] at H
    --> H : pbad n al m w l h u v e z a ((a + b) / 2) = 0 ∧ pbad n al m w l h u v e z ((a + b) / 2) b = 0
    rcases le_total d ((a+b)/2) with s | s
    --> s : d ≤ (a + b) / 2
    · exact ih H.1 p ⟨i.1, s⟩
    --> s : (a + b) / 2 ≤ d
    · exact ih H.2 (by linarith [i.1, i.2]) ⟨s, i.2⟩
lemma nbad_ok {n j x y z e a b c} (H : nbad n j x y z e = 0) (p : |a-x| ≤ e) (q : |b-y| ≤ e) (r : |c-z| ≤ e) : ∃ x y z e, |a-x| ≤ e ∧ |b-y| ≤ e ∧ |c-z| ≤ e ∧ nleaf j x y z e = 0 := by
  induction n generalizing x y z e with
  --> H : nbad 0 j x y z e = 0
  | zero => rw [nbad] at H; /-> H : (if 0 = 0 then 1 else if nleaf j x y z e = 0 then 0 else ∑ a ∈ Finset.range 2, ∑ b ∈ Finset.range 2, ∑ c ∈ Finset.range 2, nbad (0 - 1) j (x - e / 2 + ↑a * e) (y - e / 2 + ↑b * e) (z - e / 2 + ↑c * e) (e / 2)) = 0 -/ simp at H
  | succ n ih =>
    --> ih : ∀ {x y z e : ℝ}, nbad n j x y z e = 0 → |a - x| ≤ e → |b - y| ≤ e → |c - z| ≤ e → ∃ x y z e, |a - x| ≤ e ∧ |b - y| ≤ e ∧ |c - z| ≤ e ∧ nleaf j x y z e = 0
    --> H : nbad (n + 1) j x y z e = 0
    rw [nbad, if_neg (by omega), Nat.add_sub_cancel] at H
    --> H : (if nleaf j x y z e = 0 then 0 else ∑ a ∈ Finset.range 2, ∑ b ∈ Finset.range 2, ∑ c ∈ Finset.range 2, nbad n j (x - e / 2 + ↑a * e) (y - e / 2 + ↑b * e) (z - e / 2 + ↑c * e) (e / 2)) = 0
    split at H
    --> h✝ : nleaf j x y z e = 0;  H : 0 = 0
    · exact ⟨x, y, z, e, p, q, r, ‹_›⟩
    --> h✝ : ¬nleaf j x y z e = 0
    --> H : ∑ a ∈ Finset.range 2, ∑ b ∈ Finset.range 2, ∑ c ∈ Finset.range 2, nbad n j (x - e / 2 + ↑a * e) (y - e / 2 + ↑b * e) (z - e / 2 + ↑c * e) (e / 2) = 0
    simp only [Finset.sum_eq_zero_iff] at H
    --> H : ∀ i ∈ Finset.range 2, ∀ i_1 ∈ Finset.range 2, ∀ i_2 ∈ Finset.range 2, nbad n j (x - e / 2 + ↑i * e) (y - e / 2 + ↑i_1 * e) (z - e / 2 + ↑i_2 * e) (e / 2) = 0
    have k {a x : ℝ} (h : |a-x| ≤ e) : ∃ i ∈ Finset.range 2, |a-(x-e/2+(i:ℕ)*e)| ≤ e/2 := by
      simp only [abs_le] at h ⊢
      --> h : -e ≤ a - x ∧ a - x ≤ e
      --> ⊢ ∃ i ∈ Finset.range 2, -(e / 2) ≤ a - (x - e / 2 + ↑i * e) ∧ a - (x - e / 2 + ↑i * e) ≤ e / 2
      rcases le_total a x with s | s
      --> s : a ≤ x
      · refine ⟨0, by simp, ?_, ?_⟩ <;> push_cast <;> linarith
      --> s : x ≤ a
      · refine ⟨1, by simp, ?_, ?_⟩ <;> push_cast <;> linarith
    obtain ⟨_, i, p⟩ := k p; obtain ⟨_, j, q⟩ := k q; obtain ⟨_, l, r⟩ := k r
    --> ih : ∀ {x y z e : ℝ}, nbad n j✝ x y z e = 0 → |a - x| ≤ e → |b - y| ≤ e → |c - z| ≤ e → ∃ x y z e, |a - x| ≤ e ∧ |b - y| ≤ e ∧ |c - z| ≤ e ∧ nleaf j✝ x y z e = 0
    --> h✝ : ¬nleaf j✝ x y z e = 0
    --> H : ∀ i ∈ Finset.range 2, ∀ i_1 ∈ Finset.range 2, ∀ i_2 ∈ Finset.range 2, nbad n j✝ (x - e / 2 + ↑i * e) (y - e / 2 + ↑i_1 * e) (z - e / 2 + ↑i_2 * e) (e / 2) = 0
    --> i : w✝² ∈ Finset.range 2;  p : |a - (x - e / 2 + ↑w✝² * e)| ≤ e / 2;  j : w✝¹ ∈ Finset.range 2
    --> q : |b - (y - e / 2 + ↑w✝¹ * e)| ≤ e / 2;  l : w✝ ∈ Finset.range 2
    --> r : |c - (z - e / 2 + ↑w✝ * e)| ≤ e / 2
    --> ⊢ ∃ x y z e, |a - x| ≤ e ∧ |b - y| ≤ e ∧ |c - z| ≤ e ∧ nleaf j✝ x y z e = 0
    exact ih (H _ i _ j _ l) p q r
variable (T : Facts)
include T
lemma SS_z (c n) {q} (h : 6.3 ≤ q) : SS c n q = 0 := Finset.sum_eq_zero fun k hk => by
  --> ⊢ co c k * sg n (kn k - q) = 0
  rw [sg_z _ _ (by linarith [T.1.2.2.2.2 k (Finset.mem_range.1 hk)]), mul_zero]
lemma enc {a b r} (p : 0 ≤ a) (h : r ∈ Icc a b) (c n) (hn : n ≤ 2 := by norm_num) (hc : c < 2 := by norm_num) : sl c n a b ≤ SS c n (r^2) ∧ SS c n (r^2) ≤ sh c n a b := by
  have x := spl_e c n (q := r^2) ⟨pow_le_pow_left₀ p h.1 2, pow_le_pow_left₀ (p.trans h.1) h.2 2⟩
  --> x : |spl c n (r ^ 2) - spl c n ((a ^ 2 + b ^ 2) / 2)| ≤ rad c n (a ^ 2) (b ^ 2)
  have y : |SS c n (r^2)-spl c n (r^2)| ≤ (∑ k ∈ .range nk, |co c k|)*(28^2/10^80) := by
    rw [SS, spl, ← Finset.sum_sub_distrib, Finset.sum_mul]
    --> ⊢ |∑ x ∈ Finset.range nk, (co c x * sg n (kn x - r ^ 2) - co c x * max (kn x - r ^ 2) 0 ^ (n + 1))| ≤ ∑ i ∈ Finset.range nk, |co c i| * (28 ^ 2 / 10 ^ 80)
    refine (Finset.abs_sum_le_sum_abs _ _).trans (Finset.sum_le_sum fun k hk => ?_)
    --> k : ℕ;  hk : k ∈ Finset.range nk
    --> ⊢ |co c k * sg n (kn k - r ^ 2) - co c k * max (kn k - r ^ 2) 0 ^ (n + 1)| ≤ |co c k| * (28 ^ 2 / 10 ^ 80)
    rw [← mul_sub, abs_mul]
    --> ⊢ |co c k| * |sg n (kn k - r ^ 2) - max (kn k - r ^ 2) 0 ^ (n + 1)| ≤ |co c k| * (28 ^ 2 / 10 ^ 80)
    grw [sg_e n hn _ (by nlinarith [T.1.2.2.2.2 k (Finset.mem_range.1 hk), sq_nonneg r])]
    --> ⊢ |co c k| * (28 ^ n / 10 ^ 80) ≤ |co c k| * (28 ^ 2 / 10 ^ 80)
    gcongr; /-> ⊢ 1 ≤ 28 -/ norm_num
  have z := T.2.2.2.2.2.2.2.2.1 c hc
  --> z : ∑ k ∈ Finset.range nk, |co c k| ≤ 10 ^ 60
  push_cast at z
  rw [abs_le] at x y; unfold sl sh; /-> x : -rad c n (a ^ 2) (b ^ 2) ≤ … ∧ spl c n (r ^ 2) - spl c n ((a ^ 2 + b ^ 2) / 2) ≤ rad c n (a ^ 2) (b ^ 2);  y : -((∑ k ∈ Finset.range nk, |co c k|) * (28 ^ 2 / 10 ^ 80)) ≤ SS c n (r ^ 2) - spl c n (r ^ 2) ∧ SS c n (r ^ 2) - spl c n (r ^ 2) ≤ …  ⊢ spl c n ((a ^ 2 + b ^ 2) / 2) - rad c n (a ^ 2) (b ^ 2) - 1e-9 ≤ SS c n (r ^ 2) ∧ SS c n (r ^ 2) ≤ spl c n ((a ^ 2 + b ^ 2) / 2) + rad c n (a ^ 2) (b ^ 2) + 1e-9 -/ constructor <;> linarith
lemma rg_m {i j} (a : i ≤ j) (b : j ≤ 40*nc) : rg i ≤ rg j := mon (fun i h => (T.1.2.2.2.1 i h).le) a b
lemma rg0 {j} (b : j ≤ 40*nc) : 0 ≤ rg j := T.1.1.ge.trans (rg_m T (Nat.zero_le _) b)
lemma nc0 : 0 < nc := Nat.pos_of_ne_zero fun h => by have := T.1.2.1; /-> this : rg (40 * nc) = 5  ⊢ False -/ simp [h, T.1.1] at this
lemma rgp {j} (n : j ≠ 0) (b : j ≤ 40*nc) : 0 < rg j := (T.1.1.ge.trans_lt (T.1.2.2.2.1 0 (by omega))).trans_le (rg_m T (by omega) b)
lemma ix_lt (r) : ix r < 40*nc := by have := nc0 T; have := ix_le r; /-> this✝ : 0 < nc;  this : ix r ≤ 40 * nc - 1 -/ omega
lemma cell {r} (a : 0 ≤ r) (b : r ≤ 5) : r ∈ Icc (rg (ix r)) (rg (ix r+1)) := by
  constructor
  --> ⊢ rg (ix r) ≤ r
  · by_cases h : ix r = 0
    --> h : ix r = 0
    · rwa [h, T.1.1]
    --> h : ¬ix r = 0
    exact (Nat.findGreatest_of_ne_zero (P := fun i => rg i < r) rfl h).le
  --> ⊢ r ≤ rg (ix r + 1)
  by_cases h : ix r+1 = 40*nc
  --> h : ix r + 1 = 40 * nc
  · rwa [h, T.1.2.1]
  --> h : ¬ix r + 1 = 40 * nc
  have := ix_lt T r
  --> this : ix r < 40 * nc
  exact not_lt.1 (Nat.findGreatest_is_greatest (P := fun i => rg i < r) (n := 40*nc-1) (k := ix r+1) (Nat.lt_succ_self _) (by omega))
lemma ccell {r} (a : 0 ≤ r) (b : r ≤ 5) : ix r/40 < nc ∧ 0 ≤ cg (ix r/40) ∧ r ∈ Icc (cg (ix r/40)) (cg (ix r/40+1)) := by
  have := ix_lt T r
  --> this : ix r < 40 * nc
  exact ⟨by omega, rg0 T (by omega), (rg_m T (by omega) this.le).trans (cell T a b).1, (cell T a b).2.trans (rg_m T (by omega) (by omega))⟩
lemma ix_eq {i r} (h : i < 40*nc) (m : r ∈ Ioc (rg i) (rg (i+1))) : ix r = i :=
  Nat.findGreatest_eq_iff.2 ⟨by omega, fun _ => m.1, fun n a b => not_lt.2 (m.2.trans (rg_m T a (by omega)))⟩
lemma ix_sum (f : ℕ → ℝ → ℝ) (c : ∀ i, Continuous (f i)) : ∫ r, f (ix r) r ∂m5 = ∑ i ∈ .range (40*nc), ∫ r in rg i..rg (i+1), f i r := by
  have := intervalIntegral.sum_integral_adjacent_intervals (a := rg) (n := 40*nc) (f := fun r => f (ix r) r) (μ := volume) fun _ _ => ⟨ix_i f c _ _, ix_i f c _ _⟩
  --> this : ∑ k ∈ Finset.range (40 * nc), ∫ (x : ℝ) in rg k..rg (k + 1), f (ix x) x = ∫ (x : ℝ) in rg 0..rg (40 * nc), f (ix x) x
  rw [T.1.1, T.1.2.1, intervalIntegral.integral_of_le (by norm_num)] at this
  --> this : … = ∫ (x : ℝ) in Ioc 0 5, f (ix x) x ∂volume
  refine this.symm.trans (Finset.sum_congr rfl fun i h => ?_)
  --> i : ℕ;  h : i ∈ Finset.range (40 * nc)
  --> ⊢ ∫ (x : ℝ) in rg i..rg (i + 1), f (ix x) x = ∫ (r : ℝ) in rg i..rg (i + 1), f i r
  rw [Finset.mem_range] at h
  --> h : i < 40 * nc
  simp only [intervalIntegral.integral_of_le (T.1.2.2.2.1 i h).le]
  --> ⊢ ∫ (x : ℝ) in Ioc (rg i) (rg (i + 1)), f (ix x) x ∂volume = ∫ (r : ℝ) in Ioc (rg i) (rg (i + 1)), f i r ∂volume
  exact setIntegral_congr_fun measurableSet_Ioc fun r m => by rw [ix_eq T h m]
lemma ode (c : ℕ) (hc : c < 2) {f d : ℝ → ℝ} (cf : Continuous f) (cd : Continuous d) (D : ∀ r, HasDerivAt f (d r) r) :
    0 ≤ ∫ r, (cA (ix r) r*d r^2 + cB (ix r)*(f r*d r) + (cV (ix r) r+2*c*Tl (ix r))*f r^2) ∂m5 + ∑ k ∈ .range 4, (∫ r, ph c (ix r) k*f r ∂m5)^2 := by
  obtain ⟨p1, p2, p3⟩ := T.2.2.2.2.2.2.1 c hc
  --> p1 : PP c 1 0 0 ≤ -1000000000000 * rg 1 ^ 2
  --> p2 : psd 5 fun a b => PP c (40 * nc) a b + if a = b ∧ 0 < a then 1.0 else 0
  --> p3 : ∀ i < 40 * nc, i = 0 ∨ (psd 6 fun a b => rmat c i i a b) ∧ psd 6 fun a b => rmat c i (i + 1) a b
  let q (i r) := cA i r*d r^2 + cB i*(f r*d r) + (cV i r+2*c*Tl i)*f r^2
  have cq (i) : Continuous (q i) := by unfold q; /-> ⊢ Continuous fun r => cA i r * d r ^ 2 + cB i * (f r * d r) + (cV i r + 2 * ↑c * Tl i) * f r ^ 2 -/ fun_prop
  let I (n k) := ∑ i ∈ .range n, ∫ r in rg i..rg (i+1), ph c i k*f r
  let z (i a) := if a = 0 then f (rg i) else I i (a-1)
  let Q (i) := ∑ a ∈ .range 5, ∑ b ∈ .range 5, z i a*PP c i a b*z i b
  have n0 := nc0 T
  --> n0 : 0 < nc
  have s0 : Q 1 ≤ ∫ r in rg 0..rg 1, q 0 r := by
    refine le_trans ?_ (ftc (g := fun r => -10^12*(r^2*f r^2)) (rg_m T (by omega) (by omega)) (by fun_prop) (cq 0) fun r h => ⟨_, (((hasDerivAt_id' r).fun_pow 2).fun_mul ((D r).fun_pow 2)).const_mul _, ?_⟩)
    --> ⊢ Q 1 ≤ -10 ^ 12 * (rg 1 ^ 2 * f (rg 1) ^ 2) - -10 ^ 12 * (rg 0 ^ 2 * f (rg 0) ^ 2)
    · simp [Q, z, I, ph, Finset.sum_range_succ, T.1.1]; /-> ⊢ f (rg 1) * PP c 1 0 0 * f (rg 1) ≤ -(10 ^ 12 * (rg 1 ^ 2 * f (rg 1) ^ 2)) -/ nlinarith only [p1, sq_nonneg (f (rg 1))]
    --> r : ℝ;  h : r ∈ Ioo (rg 0) (rg 1)
    --> ⊢ -10 ^ 12 * (↑2 * r ^ (2 - 1) * 1 * f r ^ 2 + r ^ 2 * (↑2 * f r ^ (2 - 1) * d r)) ≤ q 0 r
    have r0 := T.1.1 ▸ h.1
    --> r0 : 0 < r
    have r1 : 0 ≤ 0.0000000004-r := by linarith only [h.2, T.1.2.2.1]
    have t := T.2.2.2.2.1 0 (by omega)
    --> t : 0 ≤ Tl 0
    have : 0 ≤ 500*r^2*(d r+2*10^9*f r)^2 + 25*10^20*r*(0.0000000004-r)*f r^2+2*c*Tl 0*f r^2 := by positivity
    simp only [q, cA, cB, cV, if_true, Nat.cast_ofNat, Nat.reduceSub]; /-> ⊢ -10 ^ 12 * (2 * r ^ 1 * 1 * f r ^ 2 + r ^ 2 * (2 * f r ^ 1 * d r)) ≤ 500 * r ^ 2 * d r ^ 2 + 0 * (f r * d r) + (-10 ^ 12 * r - 5 * 10 ^ 20 * r ^ 2 + 2 * ↑c * Tl 0) * f r ^ 2 -/ linarith only [this]
  have s1 (i) (n : i ≠ 0) (h : i < 40*nc) : Q (i+1)-Q i ≤ ∫ r in rg i..rg (i+1), q i r := by
    have l := T.1.2.2.2.1 i h
    --> l : rg i < rg (i + 1)
    have l' := sub_pos.2 l
    --> l' : 0 < rg (i + 1) - rg i
    obtain ⟨m0, m1⟩ := (p3 i h).resolve_left n
    --> m0 : psd 6 fun a b => rmat c i i a b;  m1 : psd 6 fun a b => rmat c i (i + 1) a b
    obtain ⟨S, hS⟩ : ∃ S : ℕ → ℕ → ℝ, ∀ a b, (PP c (i+1) a b-PP c i a b)/(rg (i+1)-rg i) = S a b := ⟨_, fun _ _ => rfl⟩
    have eS (a b) : PP c (i+1) a b = PP c i a b+(rg (i+1)-rg i)*S a b := by rw [← hS]; field_simp; /-> ⊢ PP c (i + 1) a b = PP c i a b + (PP c (i + 1) a b - PP c i a b) -/ ring
    let y (a r) := if a = 0 then f r else I i (a-1)+∫ x in rg i..r, ph c i (a-1)*f x
    have dy (a r) : HasDerivAt (y a) (if a = 0 then d r else ph c i (a-1)*f r) r := by
      unfold y; split
      --> h✝ : a = 0  ⊢ HasDerivAt (fun r => f r) (d r) r
      · exact D r
      --> h✝ : ¬a = 0
      --> ⊢ HasDerivAt (fun r => I i (a - 1) + ∫ (x : ℝ) in rg i..r, ph c i (a - 1) * f x) (ph c i (a - 1) * f r) r
      · exact ((continuous_const.mul cf).integral_hasStrictDerivAt _ r).hasDerivAt.const_add _
    have dQ (r) := HasDerivAt.fun_sum (u := .range 5) fun a _ => HasDerivAt.fun_sum (u := .range 5) fun b _ => ((dy a r).fun_mul ((((hasDerivAt_id' r).sub_const (rg i)).mul_const (S a b)).const_add (PP c i a b))).fun_mul (dy b r)
    refine le_trans (le_of_eq ?_) (ftc l.le (fun r _ => (dQ r).continuousAt.continuousWithinAt) (cq i) fun r hr => ⟨_, dQ r, ?_⟩)
    --> ⊢ Q (i + 1) - Q i = ∑ i_1 ∈ Finset.range 5, ∑ i_2 ∈ Finset.range 5, y i_1 (rg (i + 1)) * (PP c i i_1 i_2 + (rg (i + 1) - rg i) * S i_1 i_2) * y i_2 (rg (i + 1)) - ∑ i_1 ∈ Finset.range 5, ∑ i_2 ∈ Finset.range 5, y i_1 (rg i) * (PP c i i_1 i_2 + (rg i - rg i) * S i_1 i_2) * y i_2 (rg i)
    · simp only [Q, z, y, I, Finset.sum_range_succ _ i, eS, sub_self, zero_mul, add_zero, intervalIntegral.integral_same]
    --> r : ℝ;  hr : r ∈ Ioo (rg i) (rg (i + 1))
    --> ⊢ ∑ i_1 ∈ Finset.range 5, ∑ i_2 ∈ Finset.range 5, (((if i_1 = 0 then d r else ph c i (i_1 - 1) * f r) * (PP c i i_1 i_2 + (r - rg i) * S i_1 i_2) + y i_1 r * (1 * S i_1 i_2)) * y i_2 r + y i_1 r * (PP c i i_1 i_2 + (r - rg i) * S i_1 i_2) * if i_2 = 0 then d r else ph c i (i_2 - 1) * f r) ≤ q i r
    have y0 : f r = y 0 r := rfl
    clear_value y
    have a := mul_nonneg (sub_pos.2 hr.2).le (m0 fun a => if a = 5 then d r else y a r)
    --> a : 0 ≤ (rg (i + 1) - r) * ∑ i_1 ∈ Finset.range 6, ∑ j ∈ Finset.range 6, (if i_1 = 5 then d r else y i_1 r) * (fun a b => rmat c i i a b) i_1 j * if j = 5 then d r else y j r
    have b := mul_nonneg (sub_pos.2 hr.1).le (m1 fun a => if a = 5 then d r else y a r)
    --> b : 0 ≤ (r - rg i) * ∑ i_1 ∈ Finset.range 6, ∑ j ∈ Finset.range 6, (if i_1 = 5 then d r else y i_1 r) * (fun a b => rmat c i (i + 1) a b) i_1 j * if j = 5 then d r else y j r
    apply le_of_mul_le_mul_left _ l'
    --> ⊢ (rg (i + 1) - rg i) * … ≤ (rg (i + 1) - rg i) * q i r
    simp only [rmat, hS] at a b
    simp only [eS, q, cA, cB, cV, n, y0, Finset.sum_range_succ, Finset.sum_range_zero, Nat.reduceAdd, Nat.reduceSub, Nat.reduceEqDiff, ↓reduceIte, one_ne_zero, OfNat.ofNat_ne_zero] at a b ⊢
    linear_combination a + b
  have s (n) (a : 1 ≤ n) (b : n ≤ 40*nc) : Q n ≤ ∑ i ∈ .range n, ∫ r in rg i..rg (i+1), q i r := by
    induction n, a using Nat.le_induction with
    --> b : 1 ≤ 40 * nc  ⊢ Q 1 ≤ ∑ i ∈ Finset.range 1, ∫ (r : ℝ) in rg i..rg (i + 1), q i r
    | base => simpa using s0
    --> ih : n ≤ 40 * nc → Q n ≤ ∑ i ∈ Finset.range n, ∫ (r : ℝ) in rg i..rg (i + 1), q i r
    --> b : n + 1 ≤ 40 * nc  ⊢ Q (n + 1) ≤ ∑ i ∈ Finset.range (n + 1), ∫ (r : ℝ) in rg i..rg (i + 1), q i r
    | succ n a ih => rw [Finset.sum_range_succ]; /-> ⊢ Q (n + 1) ≤ (∑ x ∈ Finset.range n, ∫ (r : ℝ) in rg x..rg (x + 1), q x r) + ∫ (r : ℝ) in rg n..rg (n + 1), q n r -/ linarith only [ih (by omega), s1 n (by omega) b]
  have e (k) : ∫ r, ph c (ix r) k*f r ∂m5 = I (40*nc) k := ix_sum T (fun i r => ph c i k*f r) (by fun_prop)
  rw [ix_sum T q cq]; grw [← s _ (by omega) le_rfl]
  --> ⊢ 0 ≤ Q (40 * nc) + ∑ k ∈ Finset.range 4, (∫ (r : ℝ), ph c (ix r) k * f r ∂m5) ^ 2
  refine (p2 (z (40*nc))).trans_eq ?_
  --> ⊢ ∑ i ∈ Finset.range 5, ∑ j ∈ Finset.range 5, z (40 * nc) i * (fun a b => PP c (40 * nc) a b + if a = b ∧ 0 < a then 1.0 else 0) i j * z (40 * nc) j = …
  simp only [e]; norm_num [Q, z, Finset.sum_range_succ]; ring
lemma pairS {r s d : ℝ} (s0 : 0 ≤ s) (sr : s ≤ r) (d0 : 0 < d) (d1 : r-s ≤ d) (d2 : d ≤ r+s) :
    d*(∑ k ∈ .range 12, ft (f0 · k) r*ft (f0 · k) s + (r^2+s^2-d^2)*(∑ k ∈ .range 12, ft (f1 · k) r*ft (f1 · k) s)/2) ≤
    SS 1 2 (r^2)+SS 1 2 (s^2)+0.0002+(SS 0 2 (r^2)+SS 0 2 (s^2))/2+(SS 0 2 (r^2)-SS 0 2 (s^2))*(r^2-s^2)/2/d^2 := by
  have r0 := s0.trans sr
  --> r0 : 0 ≤ r
  by_cases r5 : r ≤ 5
  swap
  --> r5 : ¬r ≤ 5
  · have : 6.3 ≤ r^2 := by nlinarith
    simp only [ft, if_neg r5, SS_z T _ _ this, zero_mul, Finset.sum_const_zero, mul_zero, zero_div, zero_add]
    --> ⊢ 0 ≤ SS 1 2 (s ^ 2) + 2e-4 + SS 0 2 (s ^ 2) / 2 + (0 - SS 0 2 (s ^ 2)) * (r ^ 2 - s ^ 2) / 2 / d ^ 2
    by_cases h : 6.3 ≤ s^2
    --> h : 6.3 ≤ s ^ 2
    · norm_num [SS_z T _ _ h]
    --> h : ¬6.3 ≤ s ^ 2
    obtain ⟨a, b, c⟩ := ccell T s0 (by nlinarith)
    --> a : ix s / 40 < nc;  b : 0 ≤ cg (ix s / 40);  c : s ∈ Icc (cg (ix s / 40)) (cg (ix s / 40 + 1))
    obtain ⟨-, -, -, g, k⟩ := T.2.1 _ a
    --> g : 0 ≤ cl 1 (ix s / 40) + 1e-4
    --> k : 6.3 ≤ cg (ix s / 40) ^ 2 ∨ max |cl 0 (ix s / 40)| |ch 0 (ix s / 40)| * cg (ix s / 40 + 1) ≤ (cl 1 (ix s / 40) + 2e-4) * (5 - cg (ix s / 40 + 1))
    have k := k.resolve_left (by nlinarith only [h, b, c.1])
    --> k : max |cl 0 (ix s / 40)| |ch 0 (ix s / 40)| * cg (ix s / 40 + 1) ≤ (cl 1 (ix s / 40) + 2e-4) * (5 - cg (ix s / 40 + 1))
    have p := enc T b c 0 2
    --> p : sl 0 2 (cg (ix s / 40)) (cg (ix s / 40 + 1)) ≤ SS 0 2 (s ^ 2) ∧ SS 0 2 (s ^ 2) ≤ sh 0 2 (cg (ix s / 40)) (cg (ix s / 40 + 1))
    have q : cl 1 _ ≤ _ := (enc T b c 1 2).1
    --> q : cl 1 (ix s / 40) ≤ SS 1 2 (s ^ 2)
    have x := (mul_le_mul (abs_le_max_abs_abs p.1 p.2) c.2 s0 (by positivity)).trans k
    --> x : |SS 0 2 (s ^ 2)| * s ≤ (cl 1 (ix s / 40) + 2e-4) * (5 - cg (ix s / 40 + 1))
    have x : |SS 0 2 (s^2)| * s ≤ (SS 1 2 (s^2)+0.0002)*d := x.trans ((mul_le_mul_of_nonneg_left (by linarith [c.2]) (by linarith)).trans (mul_le_mul_of_nonneg_right (by linarith) d0.le))
    have y : |d^2+s^2-r^2| ≤ 2*s*d := by
      rw [abs_le]; constructor
      --> ⊢ -(2 * s * d) ≤ d ^ 2 + s ^ 2 - r ^ 2
      · nlinarith only [r0, d1]
      --> ⊢ d ^ 2 + s ^ 2 - r ^ 2 ≤ 2 * s * d
      · nlinarith only [mul_nonneg (sub_nonneg.2 d2) (by linarith : 0 ≤ r+d-s)]
    have z := neg_abs_le (SS 0 2 (s^2)*(d^2+s^2-r^2))
    --> z : -|SS 0 2 (s ^ 2) * (d ^ 2 + s ^ 2 - r ^ 2)| ≤ SS 0 2 (s ^ 2) * (d ^ 2 + s ^ 2 - r ^ 2)
    rw [abs_mul] at z; grw [y] at z
    --> z : -(|SS 0 2 (s ^ 2)| * (2 * s * d)) ≤ SS 0 2 (s ^ 2) * (d ^ 2 + s ^ 2 - r ^ 2)
    rw [← neg_le_iff_add_nonneg', le_div_iff₀ (by positivity)]
    --> ⊢ -(SS 1 2 (s ^ 2) + 2e-4 + SS 0 2 (s ^ 2) / 2) * d ^ 2 ≤ (0 - SS 0 2 (s ^ 2)) * (r ^ 2 - s ^ 2) / 2
    linear_combination d*x+z/2
  --> r5 : r ≤ 5
  obtain ⟨hi, i0, ci⟩ := ccell T r0 r5
  --> hi : ix r / 40 < nc;  i0 : 0 ≤ cg (ix r / 40);  ci : r ∈ Icc (cg (ix r / 40)) (cg (ix r / 40 + 1))
  obtain ⟨hj, j0, cj⟩ := ccell T s0 (sr.trans r5)
  --> hj : ix s / 40 < nc;  j0 : 0 ≤ cg (ix s / 40);  cj : s ∈ Icc (cg (ix s / 40)) (cg (ix s / 40 + 1))
  have q0 : s^2 ≤ r^2 := by gcongr
  have L := (convex_Icc (s^2) (r^2)).mul_sub_le_image_sub_of_le_deriv (SS_c 0 2).continuousOn (fun q _ => (SS_d 0 1 q).differentiableAt.differentiableWithinAt) (C := lm (ix s/40)) (fun q h => by
    --> q : ℝ;  h : q ∈ interior (Icc (s ^ 2) (r ^ 2))  ⊢ lm (ix s / 40) ≤ deriv (SS 0 2) q
    have h := interior_subset h
    --> h : q ∈ Icc (s ^ 2) (r ^ 2)
    obtain ⟨a, b, c⟩ := ccell T (sqrt_nonneg q) ((sqrt_le_iff.2 ⟨r0, h.2⟩).trans r5)
    --> a : ix √q / 40 < nc;  b : 0 ≤ cg (ix √q / 40);  c : √q ∈ Icc (cg (ix √q / 40)) (cg (ix √q / 40 + 1))
    have e := (enc T b c 0 1).2
    --> e : SS 0 1 (√q ^ 2) ≤ sh 0 1 (cg (ix √q / 40)) (cg (ix √q / 40 + 1))
    rw [sq_sqrt ((sq_nonneg _).trans h.1)] at e
    --> e : SS 0 1 q ≤ sh 0 1 (cg (ix √q / 40)) (cg (ix √q / 40 + 1))
    have m := mon (fun i h => (T.2.1 i h).2.1) (Nat.div_le_div_right (ix_mono (le_sqrt_of_sq_le h.1))) a.le
    --> m : lm (ix s / 40) ≤ lm (ix √q / 40)
    rw [(SS_d 0 1 q).deriv]; push_cast; linarith [(T.2.1 _ a).2.2.1]) _ (left_mem_Icc.2 q0) _ (right_mem_Icc.2 q0) q0
  --> L : lm (ix s / 40) * (r ^ 2 - s ^ 2) ≤ SS 0 2 (r ^ 2) - SS 0 2 (s ^ 2)
  have ij : ix s/40 ≤ ix r/40 := Nat.div_le_div_right (ix_mono sr)
  simp only [ft, if_pos r5, if_pos (sr.trans r5)]
  --> ⊢ d * (∑ x ∈ Finset.range 12, f0 (ix r / 40) x * f0 (ix s / 40) x + ((r ^ 2 + s ^ 2 - d ^ 2) * ∑ x ∈ Finset.range 12, f1 (ix r / 40) x * f1 (ix s / 40) x) / 2) ≤ …
  generalize ix r/40 = i at *
  --> i : ℕ;  hi : i < nc;  i0 : 0 ≤ cg i;  ci : r ∈ Icc (cg i) (cg (i + 1));  ij : ix s / 40 ≤ i
  --> ⊢ d * (∑ x ∈ Finset.range 12, f0 i x * f0 (ix s / 40) x + ((r ^ 2 + s ^ 2 - d ^ 2) * ∑ x ∈ Finset.range 12, f1 i x * f1 (ix s / 40) x) / 2) ≤ …
  generalize ix s/40 = j at *
  --> j : ℕ;  hj : j < nc;  j0 : 0 ≤ cg j;  cj : s ∈ Icc (cg j) (cg (j + 1))
  --> L : lm j * (r ^ 2 - s ^ 2) ≤ SS 0 2 (r ^ 2) - SS 0 2 (s ^ 2);  ij : j ≤ i
  --> ⊢ d * (∑ x ∈ Finset.range 12, f0 i x * f0 j x + ((r ^ 2 + s ^ 2 - d ^ 2) * ∑ x ∈ Finset.range 12, f1 i x * f1 j x) / 2) ≤ …
  obtain ⟨a, b, a0, ab, H⟩ := pbad_ok (d := d) (T.2.2.2.1 i hi j (by omega)) (le_max_left _ _) ⟨max_le d0.le (by linarith [ci.1, cj.2]), by linarith [ci.2, cj.2]⟩
  --> a b : ℝ;  a0 : 0 ≤ a;  ab : d ∈ Icc a b
  --> H : pleaf (need (cl 1 i + cl 1 j + 2e-4 + (cl 0 i + cl 0 j) / 2) (∑ k ∈ Finset.range 12, f0 i k * f0 j k) (∑ k ∈ Finset.range 12, f1 i k * f1 j k) (cg i ^ 2 + cg j ^ 2) (cg (i + 1) ^ 2 + cg (j + 1) ^ 2) a b) (lm j * (cg (i + 1) + cg (j + 1)) ^ 2 / 2) ((cl 0 i - cl 0 j) * (cg (i + 1) ^ 2 - cg j ^ 2) / 2 - 1e-12) (ch 0 j - cl 0 j) ((cl 0 i - ch 0 j) * (cg (i + 1) ^ 2 - cg j ^ 2) / 2) a = 0
  generalize ∑ k ∈ .range 12, f0 i k*f0 j k = m at *
  --> m : ℝ
  --> H : pleaf (need … m … (cg i ^ 2 + cg j ^ 2) (cg (i + 1) ^ 2 + cg (j + 1) ^ 2) a b) … … (ch 0 j - cl 0 j) … a = 0
  --> ⊢ d * (m + ((r ^ 2 + s ^ 2 - d ^ 2) * ∑ x ∈ Finset.range 12, f1 i x * f1 j x) / 2) ≤ SS 1 2 (r ^ 2) + SS 1 2 (s ^ 2) + 2e-4 + (SS 0 2 (r ^ 2) + SS 0 2 (s ^ 2)) / 2 + (SS 0 2 (r ^ 2) - SS 0 2 (s ^ 2)) * (r ^ 2 - s ^ 2) / 2 / d ^ 2
  generalize ∑ k ∈ .range 12, f1 i k*f1 j k = w at *
  --> w : ℝ
  --> H : pleaf (need … m w (cg i ^ 2 + cg j ^ 2) (cg (i + 1) ^ 2 + cg (j + 1) ^ 2) a b) … … (ch 0 j - cl 0 j) … a = 0
  --> ⊢ d * (m + (r ^ 2 + s ^ 2 - d ^ 2) * w / 2) ≤ …
  have sqq {a b r : ℝ} (p : 0 ≤ a) (h : r ∈ Icc a b) : a^2 ≤ r^2 ∧ r^2 ≤ b^2 := ⟨pow_le_pow_left₀ p h.1 2, pow_le_pow_left₀ (p.trans h.1) h.2 2⟩
  have qi := sqq i0 ci; have qj := sqq j0 cj; have qd := sqq a0 ab
  --> qi : cg i ^ 2 ≤ r ^ 2 ∧ r ^ 2 ≤ cg (i + 1) ^ 2;  qj : cg j ^ 2 ≤ s ^ 2 ∧ s ^ 2 ≤ cg (j + 1) ^ 2
  --> qd : a ^ 2 ≤ d ^ 2 ∧ d ^ 2 ≤ b ^ 2
  have W : (r^2+s^2-d^2)*w ≤ max ((cg i^2+cg j^2-b^2)*w) ((cg (i+1)^2+cg (j+1)^2-a^2)*w) := by
    rcases le_total 0 w with h | h
    --> h : 0 ≤ w
    · exact le_max_of_le_right (mul_le_mul_of_nonneg_right (by linarith) h)
    --> h : w ≤ 0
    · exact le_max_of_le_left (mul_le_mul_of_nonpos_right (by linarith) h)
  generalize hx : need _ _ _ _ _ _ _ = x at H
  --> x : ℝ
  --> hx : need (cl 1 i + cl 1 j + 2e-4 + (cl 0 i + cl 0 j) / 2) m w (cg i ^ 2 + cg j ^ 2) (cg (i + 1) ^ 2 + cg (j + 1) ^ 2) a b = x
  --> H : pleaf x … … (ch 0 j - cl 0 j) … a = 0
  have N : d^1*(m+(r^2+s^2-d^2)*w/2) ≤ x+(cl 1 i+cl 1 j+0.0002+(cl 0 i+cl 0 j)/2) := by
    rw [← hx, need, sub_add_cancel]; /-> ⊢ … ≤ mh 1 a b (m + max ((cg i ^ 2 + cg j ^ 2 - b ^ 2) * w) ((cg (i + 1) ^ 2 + cg (j + 1) ^ 2 - a ^ 2) * w) / 2) -/ exact le_mh 1 a0 ab (by linarith only [W])
  have gi : cl 1 i ≤ _ := (enc T i0 ci 1 2).1
  --> gi : cl 1 i ≤ SS 1 2 (r ^ 2)
  have gj : cl 1 j ≤ _ := (enc T j0 cj 1 2).1
  --> gj : cl 1 j ≤ SS 1 2 (s ^ 2)
  have p1 : cl 0 i ≤ _ := (enc T i0 ci 0 2).1
  --> p1 : cl 0 i ≤ SS 0 2 (r ^ 2)
  have p2 : cl 0 j ≤ _ := (enc T j0 cj 0 2).1
  --> p2 : cl 0 j ≤ SS 0 2 (s ^ 2)
  have p3 : _ ≤ ch 0 j := (enc T j0 cj 0 2).2
  --> p3 : SS 0 2 (s ^ 2) ≤ ch 0 j
  generalize SS 0 2 (r^2) = P at *
  --> P : ℝ;  L : lm j * (r ^ 2 - s ^ 2) ≤ P - SS 0 2 (s ^ 2);  p1 : cl 0 i ≤ P
  --> ⊢ … ≤ … + (P + SS 0 2 (s ^ 2)) / 2 + (P - SS 0 2 (s ^ 2)) * (r ^ 2 - s ^ 2) / 2 / d ^ 2
  generalize SS 0 2 (s^2) = p at *
  --> p : ℝ;  p2 : cl 0 j ≤ p;  p3 : p ≤ ch 0 j;  L : lm j * (r ^ 2 - s ^ 2) ≤ P - p
  --> ⊢ … ≤ … + (P + p) / 2 + (P - p) * (r ^ 2 - s ^ 2) / 2 / d ^ 2
  suffices x-(p-cl 0 j)/2 ≤ (P-p)*(r^2-s^2)/2/d^2 by linarith only [this, N, gi, gj, p1]
  rw [le_div_iff₀ (by positivity)]
  --> ⊢ (x - (p - cl 0 j) / 2) * d ^ 2 ≤ (P - p) * (r ^ 2 - s ^ 2) / 2
  simp only [pleaf, ite_eq_left_iff, one_ne_zero, imp_false, not_not] at H
  --> H : x ≤ … / 2 ∨ x ≤ 0 ∧ x * a ^ 2 ≤ … - 1e-12 ∧ (x - (ch 0 j - cl 0 j) / 2) * a ^ 2 ≤ … / 2
  rcases H with H | ⟨x0, x1, x2⟩
  --> H : x ≤ lm j * (cg (i + 1) + cg (j + 1)) ^ 2 / 2
  · have l := (T.2.1 j hj).1
    --> l : lm j ≤ 0
    have u := mul_le_mul_of_nonpos_left (pow_le_pow_left₀ (add_nonneg r0 s0) (add_le_add ci.2 cj.2) 2) l
    --> u : lm j * (cg (i + 1) + cg (j + 1)) ^ 2 ≤ lm j * (r + s) ^ 2
    have v := mul_le_mul_of_nonpos_left (pow_le_pow_left₀ (sub_nonneg.2 sr) d1 2) l
    --> v : lm j * d ^ 2 ≤ lm j * (r - s) ^ 2
    linear_combination d^2*(H+u/2+p2/2)+(r+s)^2*v/2+mul_le_mul_of_nonneg_right L (sub_nonneg.2 q0)/2
  --> x0 : x ≤ 0;  x1 : x * a ^ 2 ≤ (cl 0 i - cl 0 j) * (cg (i + 1) ^ 2 - cg j ^ 2) / 2 - 1e-12
  --> x2 : (x - (ch 0 j - cl 0 j) / 2) * a ^ 2 ≤ (cl 0 i - ch 0 j) * (cg (i + 1) ^ 2 - cg j ^ 2) / 2
  have y0 : x-(p-cl 0 j)/2 ≤ 0 := by linarith only [x0, p2]
  rcases le_total p P with h | h
  --> h : p ≤ P
  · exact (mul_nonpos_of_nonpos_of_nonneg y0 (sq_nonneg _)).trans (by nlinarith only [h, q0])
  --> h : P ≤ p
  have y1 : (x-(p-cl 0 j)/2)*a^2 ≤ (cl 0 i-p)*(cg (i+1)^2-cg j^2)/2 := by
    rcases le_total (a^2) (cg (i+1)^2-cg j^2) with k | k
    --> k : a ^ 2 ≤ cg (i + 1) ^ 2 - cg j ^ 2
    · nlinarith only [k, p3, x2]
    --> k : cg (i + 1) ^ 2 - cg j ^ 2 ≤ a ^ 2
    · nlinarith only [k, p2, x1]
  have y2 := mul_le_mul_of_nonpos_left (sub_le_sub qi.2 qj.1) (sub_nonpos.2 (p1.trans h))
  --> y2 : (cl 0 i - p) * (cg (i + 1) ^ 2 - cg j ^ 2) ≤ (cl 0 i - p) * (r ^ 2 - s ^ 2)
  linear_combination y1+y2/2+mul_le_mul_of_nonpos_left qd.1 y0+mul_le_mul_of_nonneg_right p1 (sub_nonneg.2 q0)/2
lemma nucS (z : Space) (h5 : ‖z‖ ≤ 5) (D : ℕ → ℝ) (D0 : ∀ k < 10, ‖z‖ ≤ 2.6 → 0.01 ≤ D k) (hD : ∀ k, D k^2 = ‖z‖^2+rho k-2*(z 0*rel k 0+z 1*rel k 1+z 2*rel k 2)) :
    ∑ k ∈ .range 10, Zc k*((1/D k)^1*(SS 1 2 (‖z‖^2)+SS 0 2 (‖z‖^2)/2)+(1/D k)^3*((‖z‖^2-rho k)*SS 0 2 (‖z‖^2)/2)) ≤ vo (ix ‖z‖/40) := by
  obtain ⟨hj, j0, cj⟩ := ccell T (norm_nonneg z) h5
  --> hj : ix ‖z‖ / 40 < nc;  j0 : 0 ≤ cg (ix ‖z‖ / 40)
  --> cj : ‖z‖ ∈ Icc (cg (ix ‖z‖ / 40)) (cg (ix ‖z‖ / 40 + 1))
  generalize ix ‖z‖/40 = j at *
  --> j : ℕ;  hj : j < nc;  j0 : 0 ≤ cg j;  cj : ‖z‖ ∈ Icc (cg j) (cg (j + 1))
  --> ⊢ ∑ k ∈ Finset.range 10, Zc k * ((1 / D k) ^ 1 * (SS 1 2 (‖z‖ ^ 2) + SS 0 2 (‖z‖ ^ 2) / 2) + (1 / D k) ^ 3 * ((‖z‖ ^ 2 - rho k) * SS 0 2 (‖z‖ ^ 2) / 2)) ≤ vo j
  have q1 := pow_le_pow_left₀ j0 cj.1 2
  --> q1 : cg j ^ 2 ≤ ‖z‖ ^ 2
  have q2 := pow_le_pow_left₀ (norm_nonneg z) cj.2 2
  --> q2 : ‖z‖ ^ 2 ≤ cg (j + 1) ^ 2
  unfold vo; split_ifs with h
  --> h : 6.3 ≤ cg j ^ 2
  --> ⊢ ∑ k ∈ Finset.range 10, Zc k * ((1 / D k) ^ 1 * (SS 1 2 (‖z‖ ^ 2) + SS 0 2 (‖z‖ ^ 2) / 2) + (1 / D k) ^ 3 * ((‖z‖ ^ 2 - rho k) * SS 0 2 (‖z‖ ^ 2) / 2)) ≤ 0
  · simp [SS_z T _ _ (h.trans q1)]
  --> h : ¬6.3 ≤ cg j ^ 2
  --> ⊢ ∑ k ∈ Finset.range 10, Zc k * ((1 / D k) ^ 1 * (SS 1 2 (‖z‖ ^ 2) + SS 0 2 (‖z‖ ^ 2) / 2) + (1 / D k) ^ 3 * ((‖z‖ ^ 2 - rho k) * SS 0 2 (‖z‖ ^ 2) / 2)) ≤ qd j
  obtain ⟨l, H⟩ := (T.2.2.1.2 j hj).resolve_left h
  --> l : cg (j + 1) ≤ 2.6;  H : nbad 18 j 0 0 0 2.6 = 0
  have l := cj.2.trans l
  --> l : ‖z‖ ≤ 2.6
  have B (k) : |z k-0| ≤ 2.6 := by simpa using (PiLp.norm_apply_le z k).trans l
  obtain ⟨a, b, c, e, ha, hb, hc, H⟩ := nbad_ok H (B 0) (B 1) (B 2)
  --> a b c e : ℝ;  ha : |z.ofLp 0 - a| ≤ e;  hb : |z.ofLp 1 - b| ≤ e;  hc : |z.ofLp 2 - c| ≤ e
  --> H : nleaf j a b c e = 0
  have u {x a : ℝ} (h : |x-a| ≤ e) : x^2 ≤ (|a| + e)^2 := by rw [← sq_abs x]; gcongr 1; /-> ⊢ |x| ≤ |a| + e -/ linarith only [h, abs_sub_abs_le_abs_sub x a]
  have v {x a : ℝ} (h : |x-a| ≤ e) : max (|a| - e) 0^2 ≤ x^2 := by rw [← sq_abs x]; gcongr 1; /-> ⊢ max (|a| - e) 0 ≤ |x| -/ exact max_le (by linarith only [h, abs_sub_abs_le_abs_sub a x, abs_sub_comm a x]) (abs_nonneg _)
  simp only [nleaf, ite_eq_left_iff, one_ne_zero, imp_false, not_not] at H
  --> H : (|a| + e) ^ 2 + (|b| + e) ^ 2 + (|c| + e) ^ 2 < cg j ^ 2 ∨ cg (j + 1) ^ 2 < max (|a| - e) 0 ^ 2 + max (|b| - e) 0 ^ 2 + max (|c| - e) 0 ^ 2 ∨ ∑ k ∈ Finset.range 10, nterm j k (a * rt k 0 + b * rt k 1 + c * rt k 2) (e * (|rt k 0| + |rt k 1| + |rt k 2|)) ≤ qd j
  rcases H with H | H | H
  --> H : (|a| + e) ^ 2 + (|b| + e) ^ 2 + (|c| + e) ^ 2 < cg j ^ 2
  · linarith only [H, u ha, u hb, u hc, q1, nsq z]
  --> H : cg (j + 1) ^ 2 < max (|a| - e) 0 ^ 2 + max (|b| - e) 0 ^ 2 + max (|c| - e) 0 ^ 2
  · linarith only [H, v ha, v hb, v hc, q2, nsq z]
  --> H : ∑ k ∈ Finset.range 10, nterm j k (a * rt k 0 + b * rt k 1 + c * rt k 2) (e * (|rt k 0| + |rt k 1| + |rt k 2|)) ≤ qd j
  refine H.trans' (Finset.sum_le_sum fun k hk => ?_)
  --> k : ℕ;  hk : k ∈ Finset.range 10
  --> ⊢ … ≤ nterm j k (a * rt k 0 + b * rt k 1 + c * rt k 2) (e * (|rt k 0| + |rt k 1| + |rt k 2|))
  rw [Finset.mem_range] at hk
  --> hk : k < 10
  obtain ⟨r7, Z⟩ := T.2.2.1.1 k hk
  --> r7 : 7 ≤ rho k;  Z : 0 ≤ Zc k
  have d := D0 k hk l
  --> d : 1e-2 ≤ D k
  have d0 : 0 < D k := by linarith only [d]
  have w {x : ℝ} (h : |x| ≤ e) (m) := abs_le.1 (show |x*rel k m| ≤ e*|rel k m| by grw [abs_mul, h])
  --> w : ∀ {x : ℝ}, |x| ≤ e → ∀ (m : ℕ), -(e * |rel k m|) ≤ x * rel k m ∧ x * rel k m ≤ e * |rel k m|
  have key (A B) (a : D k^2 ≤ A) (b : B ≤ D k^2) : 1/D k ∈ Icc (1/√A) (1/√(max B 0.0001)) :=
    ⟨one_div_le_one_div_of_le d0 (le_sqrt_of_sq_le a), one_div_le_one_div_of_le (by positivity) (sqrt_le_iff.2 ⟨d0.le, max_le b (by nlinarith only [d])⟩)⟩
  have g : _ ≤ ch 1 j := (enc T j0 cj 1 2).2
  --> g : SS 1 2 (‖z‖ ^ 2) ≤ ch 1 j
  have p1 : cl 0 j ≤ _ := (enc T j0 cj 0 2).1
  --> p1 : cl 0 j ≤ SS 0 2 (‖z‖ ^ 2)
  have p2 : _ ≤ ch 0 j := (enc T j0 cj 0 2).2
  --> p2 : SS 0 2 (‖z‖ ^ 2) ≤ ch 0 j
  simp only [nterm, nb, rt, Nat.reduceEqDiff, ↓reduceIte]
  refine mul_le_mul_of_nonneg_left (add_le_add (le_mh 1 (by positivity) (key _ _ ?_ ?_) (by linarith only [g, p2])) (le_mh 3 (by positivity) (key _ _ ?_ ?_) (by nlinarith only [le_mh 2 j0 cj p2, p1, r7]))) Z
  --> ⊢ D k ^ 2 ≤ cg (j + 1) ^ 2 + rho k - 2 * (a * rel k 0 + b * rel k 1 + c * rel k 2 - e * (|rel k 0| + |rel k 1| + |rel k 2|))
  all_goals linarith only [hD k, q1, q2, w ha 0, w hb 1, w hc 2]
def dV (r : ℝ) : ℝ := if r < 0.0000571 then 8/r-8*(3*0.0000571^2-r^2)/(2*0.0000571^3) else 0
omit T in
lemma dv_eq {r} (h : 0 < r) : r*dV r = dv r := by
  unfold dV dv; split_ifs with g
  --> g : r < 571e-7
  --> ⊢ r * (8 / r - 8 * (3 * 571e-7 ^ 2 - r ^ 2) / (2 * 571e-7 ^ 3)) = 8 - 12 * min (r / 571e-7) 1 + 4 * min (r / 571e-7) 1 ^ 3
  · rw [min_eq_left (by rw [div_le_one (by norm_num)]; exact g.le)]; field_simp; /-> ⊢ 8 * (571e-7 ^ 3 * 2 - r * (3 * 571e-7 ^ 2 - r ^ 2)) = 2 * (571e-7 ^ 2 * (8 * 571e-7 - r * 12) + r ^ 3 * 4) -/ ring
  --> g : ¬r < 571e-7  ⊢ r * 0 = 8 - 12 * min (r / 571e-7) 1 + 4 * min (r / 571e-7) 1 ^ 3
  · rw [min_eq_right (by rw [one_le_div (by norm_num)]; exact not_lt.1 g)]; /-> ⊢ r * 0 = 8 - 12 * 1 + 4 * 1 ^ 3 -/ norm_num
omit T in
lemma dv_m {a r} (p : 0 ≤ a) (h : a ≤ r) : dv r ≤ dv a := by
  have k {x y : ℝ} (p : 0 ≤ x) (h : x ≤ y) (g : y ≤ 1) : 8-12*y+4*y^3 ≤ 8-12*x+4*x^3 := by
    nlinarith [mul_nonneg (sub_nonneg.2 h) (by nlinarith : 0 ≤ 3-x^2-x*y-y^2)]
  exact k (by positivity) (by gcongr) (min_le_right _ _)
lemma coef {r : ℝ} (r0 : 0 < r) (r5 : r ≤ 5) (u d G : ℝ) (g : d^2 ≤ G) :
    cA (ix r) r*d^2+cB (ix r)*(u*d)+cV (ix r) r*u^2+Tl (ix r)*(r^2*(G-d^2)) ≤
    r^2*((SS 0 2 (r^2)+SS 1 2 (r^2)/2+0.000025)*G-6*r^2*SS 0 1 (r^2)*d^2)+r^3*(-15*SS 0 1 (r^2)+12*(r^2*SS 0 0 (r^2))-3*SS 1 1 (r^2))*(u*d)+r*(-8*(SS 0 2 (r^2)+SS 1 2 (r^2)+0.0001)+r*(scr (ix r/40)+par 0-vo (ix r/40))-par 1*dv r)*u^2 := by
  have c := cell T r0.le r5
  --> c : r ∈ Icc (rg (ix r)) (rg (ix r + 1))
  have l := ix_lt T r
  --> l : ix r < 40 * nc
  generalize ix r = i at *
  --> i : ℕ;  c : r ∈ Icc (rg i) (rg (i + 1));  l : i < 40 * nc
  --> ⊢ cA i r * d ^ 2 + cB i * (u * d) + cV i r * u ^ 2 + Tl i * (r ^ 2 * (G - d ^ 2)) ≤ … + r * (… + r * (scr (i / 40) + par 0 - vo (i / 40)) - par 1 * dv r) * u ^ 2
  have p := rg0 T l.le
  --> p : 0 ≤ rg i
  have e0 := enc T p c 0 0; have e1 := enc T p c 0 1; have e2 := enc T p c 0 2; have g1 := enc T p c 1 1; have g2 := enc T p c 1 2
  --> e0 : sl 0 0 (rg i) (rg (i + 1)) ≤ SS 0 0 (r ^ 2) ∧ SS 0 0 (r ^ 2) ≤ sh 0 0 (rg i) (rg (i + 1))
  --> e1 : sl 0 1 (rg i) (rg (i + 1)) ≤ SS 0 1 (r ^ 2) ∧ SS 0 1 (r ^ 2) ≤ sh 0 1 (rg i) (rg (i + 1))
  --> e2 : sl 0 2 (rg i) (rg (i + 1)) ≤ SS 0 2 (r ^ 2) ∧ SS 0 2 (r ^ 2) ≤ sh 0 2 (rg i) (rg (i + 1))
  --> g1 : sl 1 1 (rg i) (rg (i + 1)) ≤ SS 1 1 (r ^ 2) ∧ SS 1 1 (r ^ 2) ≤ sh 1 1 (rg i) (rg (i + 1))
  --> g2 : sl 1 2 (rg i) (rg (i + 1)) ≤ SS 1 2 (r ^ 2) ∧ SS 1 2 (r ^ 2) ≤ sh 1 2 (rg i) (rg (i + 1))
  generalize hH : -15*SS 0 1 (r^2)+12*(r^2*SS 0 0 (r^2))-3*SS 1 1 (r^2) = H
  --> H : ℝ;  hH : -15 * SS 0 1 (r ^ 2) + 12 * (r ^ 2 * SS 0 0 (r ^ 2)) - 3 * SS 1 1 (r ^ 2) = H
  --> ⊢ … ≤ … + r ^ 3 * H * (u * d) + …
  generalize hV : -8*(SS 0 2 (r^2)+SS 1 2 (r^2)+0.0001)+r*(scr (i/40)+par 0-vo (i/40))-par 1*dv r = V
  --> V : ℝ
  --> hV : -8 * (SS 0 2 (r ^ 2) + SS 1 2 (r ^ 2) + 1e-4) + r * (scr (i / 40) + par 0 - vo (i / 40)) - par 1 * dv r = V
  --> ⊢ … ≤ … + r * V * u ^ 2
  generalize ht : SS 0 2 (r^2)+SS 1 2 (r^2)/2+0.000025 = t
  --> t : ℝ;  ht : SS 0 2 (r ^ 2) + SS 1 2 (r ^ 2) / 2 + 25e-6 = t
  --> ⊢ … ≤ r ^ 2 * (t * G - 6 * r ^ 2 * SS 0 1 (r ^ 2) * d ^ 2) + r ^ 3 * H * (u * d) + r * V * u ^ 2
  have t1 : Tl i ≤ t := by unfold Tl; /-> ⊢ sl 0 2 (rg i) (rg (i + 1)) + sl 1 2 (rg i) (rg (i + 1)) / 2 + 25e-6 ≤ t -/ linarith
  have a1 : Al i ≤ t-6*r^2*SS 0 1 (r^2) := by unfold Al; /-> ⊢ Tl i - 6 * mh 2 (rg i) (rg (i + 1)) (sh 0 1 (rg i) (rg (i + 1))) ≤ t - 6 * r ^ 2 * SS 0 1 (r ^ 2) -/ linarith [le_mh 2 p c e1.2]
  have h1 : Hl i ≤ H := by unfold Hl; /-> ⊢ -15 * sh 0 1 (rg i) (rg (i + 1)) + 12 * ml 2 (rg i) (rg (i + 1)) (sl 0 0 (rg i) (rg (i + 1))) - 3 * sh 1 1 (rg i) (rg (i + 1)) ≤ H -/ linarith [ml_le 2 p c e0.1]
  have h2 : H ≤ Hh i := by unfold Hh; /-> ⊢ H ≤ -15 * sl 0 1 (rg i) (rg (i + 1)) + 12 * mh 2 (rg i) (rg (i + 1)) (sh 0 0 (rg i) (rg (i + 1))) - 3 * sl 1 1 (rg i) (rg (i + 1)) -/ linarith [le_mh 2 p c e0.2]
  have v1 : Vl i ≤ V := by unfold Vl; /-> ⊢ -8 * (sh 0 2 (rg i) (rg (i + 1)) + sh 1 2 (rg i) (rg (i + 1)) + 1e-4) + ml 1 (rg i) (rg (i + 1)) (scr (i / 40) + par 0 - vo (i / 40)) - par 1 * dv (rg i) ≤ V -/ linarith [ml_le 1 p c (le_refl (scr (i/40)+par 0-vo (i/40))), mul_le_mul_of_nonneg_left (dv_m p c.1) T.2.2.2.2.2.2.2.1.1.le]
  have t2 := mul_le_mul_of_nonneg_right t1 (sub_nonneg.2 g)
  --> t2 : Tl i * (G - d ^ 2) ≤ t * (G - d ^ 2)
  unfold cA cB cV; split_ifs with z
  --> z : i = 0
  --> ⊢ 500 * r ^ 2 * d ^ 2 + 0 * (u * d) + (-10 ^ 12 * r - 5 * 10 ^ 20 * r ^ 2) * u ^ 2 + Tl i * (r ^ 2 * (G - d ^ 2)) ≤ …
  · subst z
    --> c : r ∈ Icc (rg 0) (rg (0 + 1));  l : 0 < 40 * nc;  p : 0 ≤ rg 0
    --> e0 : sl 0 0 (rg 0) (rg (0 + 1)) ≤ SS 0 0 (r ^ 2) ∧ SS 0 0 (r ^ 2) ≤ sh 0 0 (rg 0) (rg (0 + 1))
    --> e1 : sl 0 1 (rg 0) (rg (0 + 1)) ≤ SS 0 1 (r ^ 2) ∧ SS 0 1 (r ^ 2) ≤ sh 0 1 (rg 0) (rg (0 + 1))
    --> e2 : sl 0 2 (rg 0) (rg (0 + 1)) ≤ SS 0 2 (r ^ 2) ∧ SS 0 2 (r ^ 2) ≤ sh 0 2 (rg 0) (rg (0 + 1))
    --> g1 : sl 1 1 (rg 0) (rg (0 + 1)) ≤ SS 1 1 (r ^ 2) ∧ SS 1 1 (r ^ 2) ≤ sh 1 1 (rg 0) (rg (0 + 1))
    --> g2 : sl 1 2 (rg 0) (rg (0 + 1)) ≤ SS 1 2 (r ^ 2) ∧ SS 1 2 (r ^ 2) ≤ sh 1 2 (rg 0) (rg (0 + 1))
    --> hV : -8 * (SS 0 2 (r ^ 2) + SS 1 2 (r ^ 2) + 1e-4) + r * (scr (0 / 40) + par 0 - vo (0 / 40)) - par 1 * dv r = V
    --> t1 : Tl 0 ≤ t;  a1 : Al 0 ≤ t - 6 * r ^ 2 * SS 0 1 (r ^ 2);  h1 : Hl 0 ≤ H;  h2 : H ≤ Hh 0
    --> v1 : Vl 0 ≤ V;  t2 : Tl 0 * (G - d ^ 2) ≤ t * (G - d ^ 2)  ⊢ … + Tl 0 * (r ^ 2 * (G - d ^ 2)) ≤ …
    obtain ⟨a, v, x, y⟩ := T.2.2.2.2.2.1
    --> a : 1000 ≤ Al 0;  v : -1000000000000 ≤ Vl 0;  x : -1000000000000 ≤ ml 1 (rg 0) (rg 1) (Hl 0)
    --> y : mh 1 (rg 0) (rg 1) (Hh 0) ≤ 1000000000000
    have := sq_le_sq' (x.trans (ml_le 1 p c h1)) ((le_mh 1 p c h2).trans y)
    --> this : (r ^ 1 * H) ^ 2 ≤ 1000000000000 ^ 2
    linear_combination r^2*t2+r^2*d^2*(a+a1)+r*u^2*(v+v1)+r^2*u^2*this/2000+r^2*sq_nonneg (1000*d+r*H*u)/2000
  --> z : ¬i = 0  ⊢ ca i * d ^ 2 + cb i * (u * d) + cv i * u ^ 2 + Tl i * (r ^ 2 * (G - d ^ 2)) ≤ …
  have b : |r^3*H-cb i| ≤ eb i := by unfold cb eb; rw [abs_le]; /-> ⊢ -((mh 3 (rg i) (rg (i + 1)) (Hh i) - ml 3 (rg i) (rg (i + 1)) (Hl i)) / 2) ≤ r ^ 3 * H - (mh 3 (rg i) (rg (i + 1)) (Hh i) + ml 3 (rg i) (rg (i + 1)) (Hl i)) / 2 ∧ r ^ 3 * H - (mh 3 (rg i) (rg (i + 1)) (Hh i) + ml 3 (rg i) (rg (i + 1)) (Hl i)) / 2 ≤ (mh 3 (rg i) (rg (i + 1)) (Hh i) - ml 3 (rg i) (rg (i + 1)) (Hl i)) / 2 -/ constructor <;> linarith only [ml_le 3 p c h1, le_mh 3 p c h2]
  have τ : 0 < tau i := by have := rgp T z l.le; unfold tau; /-> this : 0 < rg i  ⊢ 0 < min (10 * rg i) 0.1 -/ positivity
  have y : |u*d| ≤ (tau i*d^2+u^2/tau i)/2 := by
    rw [abs_le]; /-> ⊢ -((tau i * d ^ 2 + u ^ 2 / tau i) / 2) ≤ u * d ∧ u * d ≤ (tau i * d ^ 2 + u ^ 2 / tau i) / 2 -/ constructor <;> field_simp <;> nlinarith only [sq_nonneg (tau i*d+u), sq_nonneg (tau i*d-u)]
  have x := mul_le_mul b y (abs_nonneg _) ((abs_nonneg _).trans b)
  --> x : |r ^ 3 * H - cb i| * |u * d| ≤ eb i * ((tau i * d ^ 2 + u ^ 2 / tau i) / 2)
  rw [← abs_mul, abs_le] at x
  --> x : -(eb i * …) ≤ (r ^ 3 * H - cb i) * (u * d) ∧ (r ^ 3 * H - cb i) * (u * d) ≤ eb i * ((tau i * d ^ 2 + u ^ 2 / tau i) / 2)
  unfold ca cv
  --> ⊢ (ml 2 (rg i) (rg (i + 1)) (Al i) - eb i * tau i / 2) * d ^ 2 + cb i * (u * d) + (ml 1 (rg i) (rg (i + 1)) (Vl i) - eb i / tau i / 2) * u ^ 2 + Tl i * (r ^ 2 * (G - d ^ 2)) ≤ …
  linear_combination r^2*t2+d^2*ml_le 2 p c a1+u^2*ml_le 1 p c v1+x.1
end
noncomputable section
open MeasureTheory Real Set Filter Topology Numerics
def rr (z : Space) := ‖z-Rn 10‖
def RS (c n) (z : Space) := SS c n (rr z^2)
def FF (z : Space) : Space := RS 0 2 z • (z-Rn 10)
def HH (z : Space) := 3*RS 0 2 z-6*(rr z^2*RS 0 1 z)+RS 1 2 z
lemma rr_s : ContDiff ℝ (⊤ : ℕ∞) fun z => rr z^2 := (contDiff_id.sub contDiff_const).norm_sq ℝ
@[fun_prop] lemma rr_c : Continuous rr := by unfold rr; fun_prop
lemma RS_s (c n) : ContDiff ℝ (⊤ : ℕ∞) (RS c n) := (SS_s c n).comp rr_s
@[fun_prop] lemma RS_c (c n) : Continuous (RS c n) := (RS_s c n).continuous
lemma kq_eq (z : Space) (ξ s) : kq FF HH (z+Rn 10) ξ s = SS 0 2 (‖z‖^2)*∑ k, ξ k^2-6*SS 0 1 (‖z‖^2)*(∑ k, z k*ξ k)^2+(-15*SS 0 1 (‖z‖^2)+12*(‖z‖^2*SS 0 0 (‖z‖^2))-3*SS 1 1 (‖z‖^2))*s*∑ k, z k*ξ k := by
  have q : HasFDerivAt (fun z => rr z^2) _ (z+Rn 10) := ((hasFDerivAt_id (𝕜 := ℝ) _).sub_const (Rn 10)).norm_sq
  --> q : HasFDerivAt (fun z => rr z ^ 2) (2 • (innerSL ℝ) (id (z + Rn 10) - Rn 10) ∘SL ContinuousLinearMap.id ℝ Space) (z + Rn 10)
  have d (c n) := (SS_d c n _).comp_hasFDerivAt _ q
  --> d : ∀ (c n : ℕ), HasFDerivAt (SS c (n + 1) ∘ fun z => rr z ^ 2) ((-(↑n + 2) * SS c n (rr (z + Rn 10) ^ 2)) • 2 • (innerSL ℝ) (id (z + Rn 10) - Rn 10) ∘SL ContinuousLinearMap.id ℝ Space) (z + Rn 10)
  have f : HasFDerivAt FF _ (z+Rn 10) := (d 0 1).fun_smul ((hasFDerivAt_id _).sub_const (Rn 10))
  --> f : HasFDerivAt FF ((SS 0 (1 + 1) ∘ fun z => rr z ^ 2) (z + Rn 10) • ContinuousLinearMap.id ℝ Space + ((-(↑1 + 2) * SS 0 1 (rr (z + Rn 10) ^ 2)) • 2 • (innerSL ℝ) (id (z + Rn 10) - Rn 10) ∘SL ContinuousLinearMap.id ℝ Space).smulRight (z + Rn 10 - Rn 10)) (z + Rn 10)
  have h : HasFDerivAt HH _ (z+Rn 10) := (((d 0 1).const_mul 3).fun_sub ((q.fun_mul (d 0 0)).const_mul 6)).fun_add (d 1 1)
  simp [kq, dF, f.fderiv, h.fderiv, Fin.sum_univ_three, rr, ee, EuclideanSpace.inner_single_right]; ring
def Bd (f : Space → ℝ) := Measurable f ∧ ∃ C, ∀ z, |f z| ≤ C
lemma Bd.mul {f g} (a : Bd f) (b : Bd g) : Bd fun z => f z*g z := by
  obtain ⟨m, A, a⟩ := a; obtain ⟨n, B, b⟩ := b
  exact ⟨m.mul n, A*B, fun z => by rw [abs_mul]; exact mul_le_mul (a z) (b z) (abs_nonneg _) ((abs_nonneg _).trans (a z))⟩
lemma Bd.li {f} (a : Bd f) : LI f := let ⟨m, A, a⟩ := a; (LI.k A).mono m a
@[fun_prop] lemma ft_m (f) : Measurable (ft f) := .ite measurableSet_Iic (ix_m fun i => f (i/40)) measurable_const
lemma bd_ix (f : ℕ → ℝ) {g : Space → ℝ} (c : Continuous g) : Bd fun z => if g z ≤ 5 then f (ix (g z)) else 0 := by
  obtain ⟨C, h⟩ := ix_b f
  --> C : ℝ;  h : ∀ (r : ℝ), |f (ix r)| ≤ C
  refine ⟨.ite (c.measurable measurableSet_Iic) ((ix_m f).comp c.measurable) measurable_const, C, fun z => ?_⟩
  --> z : Space  ⊢ |(fun z => if g z ≤ 5 then f (ix (g z)) else 0) z| ≤ C
  dsimp only; split
  --> h✝ : g z ≤ 5  ⊢ |f (ix (g z))| ≤ C
  · exact h _
  --> h✝ : ¬g z ≤ 5  ⊢ |0| ≤ C
  · simpa using (abs_nonneg _).trans (h 0)
@[fun_prop] lemma dV_m : Measurable dV := .ite measurableSet_Iio (by fun_prop) measurable_const
lemma li_dV : LI fun z => dV (rr z) := fun K k => by
  --> ⊢ Integrable (fun z => dV (rr z)) (volume.restrict K)
  refine ((((li_cu.sh (Rn 10)).cm 8).sub (Continuous.li (f := fun z => 8*(3*0.0000571^2-rr z^2)/(2*0.0000571^3)) (by fun_prop)) K k).indicator (rr_c.measurable (measurableSet_Iio (a := 0.0000571)))).congr (.of_forall fun z => ?_)
  --> z : Space
  --> ⊢ (rr ⁻¹' Iio 571e-7).indicator (fun x => 8 * cu (x - Rn 10) - 8 * (3 * 571e-7 ^ 2 - rr x ^ 2) / (2 * 571e-7 ^ 3)) z = (fun z => dV (rr z)) z
  simp only [indicator, dV, cu, rr, mul_one_div, mem_preimage, mem_Iio]; /-> ⊢ (if ‖z - Rn 10‖ < 571e-7 then 8 / ‖z - Rn 10‖ - 8 * (3 * 571e-7 ^ 2 - ‖z - Rn 10‖ ^ 2) / (2 * 571e-7 ^ 3) else 0) = if ‖z - Rn 10‖ < 571e-7 then 8 / ‖z - Rn 10‖ - 8 * (3 * 571e-7 ^ 2 - ‖z - Rn 10‖ ^ 2) / (2 * 571e-7 ^ 3) else 0 -/ congr
def sc (z : Space) := ft scr (rr z)
@[fun_prop] lemma sc_m : Measurable sc := by unfold sc; /-> ⊢ Measurable fun z => ft scr (rr z) -/ fun_prop
def pot (z : Space) := fn FF z+RS 1 2 z*vn z-0.0008*cu (z-Rn 10)+sc z+par 0-par 1*dV (rr z)
def one (z : Space) (ξ : Fin 3 → ℝ) (s : ℝ) := kq FF HH z ξ s+(RS 1 2 z/2+0.000025)*∑ k, ξ k^2+pot z*s^2
def Ph (k : ℕ) (z : Space) := (if ‖z‖ ≤ 5 then ph 0 (ix ‖z‖) k else 0)*(max ‖z‖ (rg 1)^2)⁻¹
lemma cut5 (f : ℝ → ℝ) : ∫ r, (if r ≤ 5 then f r else 0) ∂mI = ∫ r, f r ∂m5 := by
  simpa [indicator, Ioi_inter_Iic] using setIntegral_indicator (μ := volume) (s := Ioi 0) (f := f) (measurableSet_Iic (a := 5))
lemma sph5 {f : Space → ℝ} (i : Integrable f) {g : ℝ → ℝ} (h : ∀ r > 0, ∫ w, r^2*f (r • om w) ∂mS = if r ≤ 5 then g r else 0) : ∫ z, f z = ∫ r, g r ∂m5 := by
  rw [(sph i).2, integral_prod _ (sph i).1, ← cut5]; /-> ⊢ ∫ (x : ℝ), ∫ (y : ℝ × ℝ), (x, y).1 ^ 2 * f ((x, y).1 • om (x, y).2) ∂mS ∂mI = ∫ (r : ℝ), if r ≤ 5 then g r else 0 ∂mI -/ exact setIntegral_congr_fun measurableSet_Ioi h
lemma dsq (z : Space) (k) : ‖z+Rn 10-Rn k‖^2 = ‖z‖^2+rho k-2*(z 0*rel k 0+z 1*rel k 1+z 2*rel k 2) := by
  rw [nsq, nsq]; simp [rho, rel, Rn]; /-> ⊢ (z.ofLp 0 + nx 10 - nx k) ^ 2 + (z.ofLp 1 + ny 10 - ny k) ^ 2 + (z.ofLp 2 + nz 10 - nz k) ^ 2 = z.ofLp 0 ^ 2 + z.ofLp 1 ^ 2 + z.ofLp 2 ^ 2 + ((nx k - nx 10) ^ 2 + (ny k - ny 10) ^ 2 + (nz k - nz 10) ^ 2) - 2 * (z.ofLp 0 * (nx k - nx 10) + z.ofLp 1 * (ny k - ny 10) + z.ofLp 2 * (nz k - nz 10)) -/ ring
lemma rrR (k) : rr (Rn k)^2 = rho k := by simpa [rr, norm_sub_rev] using dsq 0 k
def KK (x y : Space) := (RS 1 2 x+0.0001)*cu (x-y)+(RS 1 2 y+0.0001)*cu (y-x)+fo (x-y) (FF x-FF y)
def BB := 34*(par 0+0.0676)+∑ k ∈ .range 12, tv k^2/2+2*∑ k ∈ .range 4, nrm k
section
variable (T : Facts)
include T
lemma RS_z (c n) {z} (h : ¬ rr z ≤ 5) : RS c n z = 0 := SS_z T _ _ (by nlinarith)
lemma smF : Sm FF := ⟨(RS_s _ _).smul (by fun_prop), .intro (isCompact_closedBall (Rn 10) 5) fun z h => by simp [FF, RS_z T _ _ (mt mem_closedBall_iff_norm.2 h)]⟩
lemma smH : Sm HH := ⟨((contDiff_const.mul (RS_s _ _)).sub (contDiff_const.mul (rr_s.mul (RS_s _ _)))).add (RS_s _ _), .intro (isCompact_closedBall (Rn 10) 5) fun z h => by simp [HH, RS_z T _ _ (mt mem_closedBall_iff_norm.2 h)]⟩
lemma FFz (k) (h : k < 11) : FF (Rn k) = 0 := by
  by_cases e : k = 10
  --> e : k = 10
  · simp [FF, e]
  --> e : ¬k = 10
  rw [FF, RS, rrR, SS_z T _ _ (by linarith [(T.2.2.1.1 k (by omega)).1]), zero_smul]
lemma Gpos (z) : 0 ≤ RS 1 2 z+0.0001 := by
  by_cases h : rr z ≤ 5
  --> h : rr z ≤ 5
  · obtain ⟨a, b, c⟩ := ccell T (r := rr z) (norm_nonneg _) h
    --> a : ix (rr z) / 40 < nc;  b : 0 ≤ cg (ix (rr z) / 40)
    --> c : rr z ∈ Icc (cg (ix (rr z) / 40)) (cg (ix (rr z) / 40 + 1))
    exact (T.2.1 _ a).2.2.2.1.trans (add_le_add (enc T b c 1 2).1 le_rfl)
  --> h : ¬rr z ≤ 5
  norm_num [RS_z T _ _ h]
lemma li_pot : LI pot := ((((((smF T).fn (FFz T)).add ((LI.sum fun k => (li_cu.sh (Rn k)).cm _).mul (RS_c _ _))).sub ((li_cu.sh _).cm _)).add (bd_ix (fun i => scr (i/40)) rr_c).li).add (.k _)).sub (li_dV.cm _)
lemma Ph_i (k) : Bd (Ph k) ∧ Integrable (Ph k) := by
  have p := rgp T one_ne_zero (by have := nc0 T; /-> this : 0 < nc  ⊢ 1 ≤ 40 * nc -/ omega)
  --> p : 0 < rg 1
  have b : Bd (Ph k) := (bd_ix (ph 0 · k) continuous_norm).mul ⟨by fun_prop, (rg 1^2)⁻¹, fun z => by rw [abs_of_nonneg (by positivity)]; dsimp only; gcongr; /-> z : Space  ⊢ rg 1 ≤ max ‖z‖ (rg 1) -/ simp⟩
  exact ⟨b, IntegrableOn.integrable_of_forall_notMem_eq_zero (b.li _ (isCompact_closedBall 0 5)) fun z h => by rw [Ph, if_neg (by simpa using h), zero_mul]⟩
lemma Ph_m (k) {f} (b : Bd f) : Integrable fun z => Ph k z*f z := let ⟨m, _, c⟩ := b; (Ph_i T k).2.mul_bdd m.aestronglyMeasurable (.of_forall c)
lemma Ph_r (k) {r : ℝ} (h : 0 < r) (w) : Ph k (r • om w) = if r ≤ 5 then ph 0 (ix r) k/r^2 else 0 := by
  rw [Ph, rom h]; split_ifs with g
  --> g : r ≤ 5  ⊢ ph 0 (ix r) k * (max r (rg 1) ^ 2)⁻¹ = ph 0 (ix r) k / r ^ 2
  · by_cases e : ix r = 0
    --> e : ix r = 0
    · simp [ph, e]
    --> e : ¬ix r = 0
    rw [max_eq_left ((rg_m T (by omega) (ix_lt T r).le).trans (cell T h.le g).1)]; /-> ⊢ ph 0 (ix r) k * (r ^ 2)⁻¹ = ph 0 (ix r) k / r ^ 2 -/ rfl
  --> g : ¬r ≤ 5  ⊢ 0 * (max r (rg 1) ^ 2)⁻¹ = 0
  simp
lemma Ph_n (k) : ∫ z, Ph k z^2 ≤ 4*π*nrm k := by
  rw [sph5 (by simpa only [sq] using Ph_m T k (Ph_i T k).1) (g := fun r => 4*π*(ph 0 (ix r) k^2/r^2)) fun r h => by
    --> r : ℝ;  h : r > 0
    --> ⊢ ∫ (w : ℝ × ℝ), r ^ 2 * Ph k (r • om w) ^ 2 ∂mS = if r ≤ 5 then 4 * π * (ph 0 (ix r) k ^ 2 / r ^ 2) else 0
    simp only [Ph_r T k h, mS_c]; split_ifs
    --> h✝ : r ≤ 5  ⊢ 4 * π * (r ^ 2 * (ph 0 (ix r) k / r ^ 2) ^ 2) = 4 * π * (ph 0 (ix r) k ^ 2 / r ^ 2)
    · field_simp
    --> h✝ : ¬r ≤ 5  ⊢ 4 * π * (r ^ 2 * 0 ^ 2) = 0
    · simp, integral_const_mul]
  --> ⊢ 4 * π * ∫ (a : ℝ), ph 0 (ix a) k ^ 2 / a ^ 2 ∂m5 ≤ 4 * π * nrm k
  gcongr 1
  --> ⊢ ∫ (a : ℝ), ph 0 (ix a) k ^ 2 / a ^ 2 ∂m5 ≤ nrm k
  let f (i : ℕ) (_ : ℝ) := if i = 0 then 0 else ph 0 i k^2/rg i^2
  refine (integral_mono_of_nonneg (.of_forall fun r => by simp only [Pi.zero_apply]; positivity) (ix_i f (fun _ => continuous_const) _ _) ((ae_restrict_mem measurableSet_Ioc).mono fun r h => ?_)).trans_eq ?_
  --> r : ℝ;  h : r ∈ Ioc 0 5  ⊢ ph 0 (ix r) k ^ 2 / r ^ 2 ≤ (fun r => f (ix r) r) r
  · dsimp only [f]; split_ifs with e
    --> e : ix r = 0  ⊢ ph 0 (ix r) k ^ 2 / r ^ 2 ≤ 0
    · simp [e, ph]
    --> e : ¬ix r = 0  ⊢ ph 0 (ix r) k ^ 2 / r ^ 2 ≤ ph 0 (ix r) k ^ 2 / rg (ix r) ^ 2
    have := rgp T e (ix_lt T r).le
    --> this : 0 < rg (ix r)
    gcongr; /-> ⊢ rg (ix r) ≤ r -/ exact (cell T h.1.le h.2).1
  --> ⊢ ∫ (a : ℝ) in Ioc 0 5, f (ix a) a = nrm k
  rw [ix_sum T f fun _ => continuous_const]
  --> ⊢ ∑ i ∈ Finset.range (40 * nc), ∫ (r : ℝ) in rg i..rg (i + 1), f i r = nrm k
  simp only [f, intervalIntegral.integral_const, smul_eq_mul, nrm, mul_comm]
lemma onebody0 {u : Space → ℝ} (t : Tst u) : 0 ≤ (∫ z, one (z+Rn 10) (fun k => fderiv ℝ u z (ee k)) (u z))+(∑ k ∈ .range 4, (∫ z, Ph k z*u z)^2)/(4*π) := by
  have c0 := t.c; have c1 := t.c1
  --> c0 : Continuous u;  c1 : Continuous (fderiv ℝ u)
  have C : ContDiff ℝ 1 u := t.1.of_le (by simp)
  have i : Integrable fun z => one (z+Rn 10) (fun k => fderiv ℝ u z (ee k)) (u z) := by
    have := (smH T).D.1.continuous; have := fun k l => ((smF T).dF k l).1.continuous
    --> this✝ : Continuous (fderiv ℝ HH);  this : ∀ (k l : Fin 3), Continuous (dF FF k l)
    exact Integrable.fun_add (t.i (Continuous.li (by unfold kq; fun_prop)) (by simp +contextual [kq])) (t.w (by simpa using (li_pot T).sh (-Rn 10)))
  have e (k) : ∫ z, Ph k z*u z = ∫ r, ph 0 (ix r) k*∫ w, u (r • om w) ∂mS ∂m5 := sph5 (Ph_m T k ⟨c0.measurable, t.2.exists_bound_of_continuous c0⟩) fun r h => by
    --> k : ℕ;  r : ℝ;  h : r > 0
    --> ⊢ ∫ (w : ℝ × ℝ), r ^ 2 * (Ph k (r • om w) * u (r • om w)) ∂mS = if r ≤ 5 then ph 0 (ix r) k * ∫ (w : ℝ × ℝ), u (r • om w) ∂mS else 0
    simp only [Ph_r T k h, integral_const_mul]; split_ifs
    --> h✝ : r ≤ 5
    --> ⊢ r ^ 2 * (ph 0 (ix r) k / r ^ 2 * ∫ (a : ℝ × ℝ), u (r • om a) ∂mS) = ph 0 (ix r) k * ∫ (a : ℝ × ℝ), u (r • om a) ∂mS
    · field_simp
    --> h✝ : ¬r ≤ 5  ⊢ r ^ 2 * (0 * ∫ (a : ℝ × ℝ), u (r • om a) ∂mS) = 0
    · simp
  obtain ⟨i, q⟩ := sph i
  --> i : Integrable (fun p => p.1 ^ 2 * one (p.1 • om p.2 + Rn 10) (fun k => (fderiv ℝ u (p.1 • om p.2)) (ee k)) (u (p.1 • om p.2))) (mI.prod mS)
  --> q : ∫ (z : Space), one (z + Rn 10) (fun k => (fderiv ℝ u z) (ee k)) (u z) = ∫ (p : ℝ × ℝ × ℝ), p.1 ^ 2 * one (p.1 • om p.2 + Rn 10) (fun k => (fderiv ℝ u (p.1 • om p.2)) (ee k)) (u (p.1 • om p.2)) ∂mI.prod mS
  simp only [e]; rw [q]
  --> ⊢ 0 ≤ ∫ (p : ℝ × ℝ × ℝ), p.1 ^ 2 * one (p.1 • om p.2 + Rn 10) (fun k => (fderiv ℝ u (p.1 • om p.2)) (ee k)) (u (p.1 • om p.2)) ∂mI.prod mS + (∑ x ∈ Finset.range 4, (∫ (r : ℝ), ph 0 (ix r) x * ∫ (w : ℝ × ℝ), u (r • om w) ∂mS ∂m5) ^ 2) / (4 * π)
  have m : m5.prod mS = (mI.prod mS).restrict (Iic 5 ×ˢ univ) := by
    rw [← Measure.prod_restrict, Measure.restrict_univ, Measure.restrict_restrict measurableSet_Iic, Iic_inter_Ioi]
  have R (z) : rr (z+Rn 10) = ‖z‖ := by simp [rr]
  rw [← integral_add_compl ((measurableSet_Iic (a := 5)).prod .univ) i, add_right_comm, ← m]
  --> ⊢ 0 ≤ ∫ (x : ℝ × ℝ × ℝ), x.1 ^ 2 * one (x.1 • om x.2 + Rn 10) (fun k => (fderiv ℝ u (x.1 • om x.2)) (ee k)) (u (x.1 • om x.2)) ∂m5.prod mS + … + ∫ (x : ℝ × ℝ × ℝ) in (Iic 5 ×ˢ univ)ᶜ, x.1 ^ 2 * one (x.1 • om x.2 + Rn 10) (fun k => (fderiv ℝ u (x.1 • om x.2)) (ee k)) (u (x.1 • om x.2)) ∂mI.prod mS
  refine add_nonneg ?_ (setIntegral_nonneg (measurableSet_Iic.prod .univ).compl fun p hp => ?_)
  swap
  --> p : ℝ × ℝ × ℝ;  hp : p ∈ (Iic 5 ×ˢ univ)ᶜ
  --> ⊢ 0 ≤ p.1 ^ 2 * one (p.1 • om p.2 + Rn 10) (fun k => (fderiv ℝ u (p.1 • om p.2)) (ee k)) (u (p.1 • om p.2))
  · have h : 5 < p.1 := by simpa using hp
    have h : ¬ rr (p.1 • om p.2+Rn 10) ≤ 5 := by rwa [R, rom (by linarith), not_le]
    have := T.2.2.2.2.2.2.2.2.2.1.1
    --> this : 1 ≤ par 0
    have z (c n) : SS c n (‖p.1 • om p.2‖^2) = 0 := by rw [← R]; /-> ⊢ SS c n (rr (p.1 • om p.2 + Rn 10) ^ 2) = 0 -/ exact RS_z T c n h
    simp [one, kq_eq, z, pot, RS_z T _ _ h, fn, FF, fo, sc, ft, h, dV, show ¬ rr (p.1 • om p.2+Rn 10) < 0.0000571 by linarith]
    --> ⊢ 0 ≤ p.1 ^ 2 * (25e-6 * ∑ k, (fderiv ℝ u (p.1 • om p.2)) (ee k) ^ 2 + (-(8e-4 * cu (p.1 • om p.2)) + par 0) * u (p.1 • om p.2) ^ 2)
    exact mul_nonneg (sq_nonneg _) (add_nonneg (by positivity) (mul_nonneg (by
      --> ⊢ 0 ≤ -(8e-4 * cu (p.1 • om p.2)) + par 0
      have k : cu (p.1 • om p.2) ≤ 1/5 := one_div_le_one_div_of_le (by norm_num) (by rw [← R]; /-> ⊢ 5 ≤ rr (p.1 • om p.2 + Rn 10) -/ exact (not_le.1 h).le)
      linarith only [k, this]) (sq_nonneg _)))
  --> ⊢ 0 ≤ ∫ (x : ℝ × ℝ × ℝ), x.1 ^ 2 * one (x.1 • om x.2 + Rn 10) (fun k => (fderiv ℝ u (x.1 • om x.2)) (ee k)) (u (x.1 • om x.2)) ∂m5.prod mS + (∑ x ∈ Finset.range 4, (∫ (r : ℝ), ph 0 (ix r) x * ∫ (w : ℝ × ℝ), u (r • om w) ∂mS ∂m5) ^ 2) / (4 * π)
  refine comb (φ := fun k r => ph 0 (ix r) k) (ix_i cA cA_c _ _) (ix_i (fun i _ => cB i) (by fun_prop) _ _) (ix_i cV cV_c _ _) (ix_i (fun i _ => Tl i) (by fun_prop) _ _) (fun r => T.2.2.2.2.1 _ (ix_lt T r))
    (fun f d a b c => ⟨by simpa using ode T 0 (by omega) a b c, by simpa [ph] using ode T 1 (by omega) a b c⟩)
    (U := fun p => u (p.1 • om p.2)) (D := fun p => fderiv ℝ u (p.1 • om p.2) (om p.2)) (G := fun p => p.1^2*(gs u (p.1 • om p.2)-fderiv ℝ u (p.1 • om p.2) (om p.2)^2))
    (by fun_prop) (by fun_prop) (by unfold gs; fun_prop) (fun r w => rayd C (om w) r) (poinc3 C) (by rw [m]; exact i.restrict) ?_
  --> ⊢ ∀ (p : ℝ × ℝ × ℝ), p.1 ∈ Ioc 0 5 → cA (ix p.1) p.1 * (fderiv ℝ u (p.1 • om p.2)) (om p.2) ^ 2 + cB (ix p.1) * (u (p.1 • om p.2) * (fderiv ℝ u (p.1 • om p.2)) (om p.2)) + cV (ix p.1) p.1 * u (p.1 • om p.2) ^ 2 + Tl (ix p.1) * (p.1 ^ 2 * (gs u (p.1 • om p.2) - (fderiv ℝ u (p.1 • om p.2)) (om p.2) ^ 2)) ≤ p.1 ^ 2 * one (p.1 • om p.2 + Rn 10) (fun k => (fderiv ℝ u (p.1 • om p.2)) (ee k)) (u (p.1 • om p.2))
  rintro ⟨r, w⟩ ⟨r0, r5⟩
  --> r : ℝ;  w : ℝ × ℝ;  r0 : 0 < (r, w).1;  r5 : (r, w).1 ≤ 5  ⊢ (long)
  dsimp only at r0 r5 ⊢
  --> r0 : 0 < r;  r5 : r ≤ 5
  --> ⊢ cA (ix r) r * (fderiv ℝ u (r • om w)) (om w) ^ 2 + cB (ix r) * (u (r • om w) * (fderiv ℝ u (r • om w)) (om w)) + cV (ix r) r * u (r • om w) ^ 2 + Tl (ix r) * (r ^ 2 * (gs u (r • om w) - (fderiv ℝ u (r • om w)) (om w) ^ 2)) ≤ r ^ 2 * one (r • om w + Rn 10) (fun k => (fderiv ℝ u (r • om w)) (ee k)) (u (r • om w))
  refine (coef T r0 r5 _ _ _ (gs_ge u _ w)).trans ?_
  --> ⊢ r ^ 2 * ((SS 0 2 (r ^ 2) + SS 1 2 (r ^ 2) / 2 + 25e-6) * gs u (r • om w) - 6 * r ^ 2 * SS 0 1 (r ^ 2) * (fderiv ℝ u (r • om w)) (om w) ^ 2) + r ^ 3 * (-15 * SS 0 1 (r ^ 2) + 12 * (r ^ 2 * SS 0 0 (r ^ 2)) - 3 * SS 1 1 (r ^ 2)) * … + r * (-8 * (SS 0 2 (r ^ 2) + SS 1 2 (r ^ 2) + 1e-4) + r * (scr (ix r / 40) + par 0 - vo (ix r / 40)) - par 1 * dv r) * u (r • om w) ^ 2 ≤ …
  have n := rom r0 w
  --> n : ‖r • om w‖ = r
  have d : ∑ k, (r • om w) k*fderiv ℝ u (r • om w) (ee k) = r*fderiv ℝ u (r • om w) (om w) := by
    rw [lin3 _ (om w)]; simp [Fin.sum_univ_three]; /-> ⊢ r * (om w).ofLp 0 * (fderiv ℝ u (r • om w)) (ee 0) + r * (om w).ofLp 1 * (fderiv ℝ u (r • om w)) (ee 1) + r * (om w).ofLp 2 * (fderiv ℝ u (r • om w)) (ee 2) = r * ((om w).ofLp 0 * (fderiv ℝ u (r • om w)) (ee 0) + (om w).ofLp 1 * (fderiv ℝ u (r • om w)) (ee 1) + (om w).ofLp 2 * (fderiv ℝ u (r • om w)) (ee 2)) -/ ring
  generalize r • om w = z at *
  --> z : Space;  n : ‖z‖ = r;  d : ∑ k, z.ofLp k * (fderiv ℝ u z) (ee k) = r * (fderiv ℝ u z) (om w)
  --> ⊢ r ^ 2 * (… * gs u z - 6 * r ^ 2 * SS 0 1 (r ^ 2) * (fderiv ℝ u z) (om w) ^ 2) + … * (u z * (fderiv ℝ u z) (om w)) + … * u z ^ 2 ≤ r ^ 2 * one (z + Rn 10) (fun k => (fderiv ℝ u z) (ee k)) (u z)
  have N := nucS T z (n ▸ r5) (fun k => ‖z+Rn 10-Rn k‖) (fun k hk h => by
    --> k : ℕ;  hk : k < 10;  h : ‖z‖ ≤ 2.6  ⊢ 1e-2 ≤ ‖z + Rn 10 - Rn k‖
    have a : 2.61 ≤ rr (Rn k) := le_of_sq_le_sq (by rw [rrR]; linarith only [(T.2.2.1.1 k hk).1]) (norm_nonneg _)
    have b := norm_sub_le z (z+Rn 10-Rn k)
    --> b : ‖z - (z + Rn 10 - Rn k)‖ ≤ ‖z‖ + ‖z + Rn 10 - Rn k‖
    rw [show z-(z+Rn 10-Rn k) = Rn k-Rn 10 by abel] at b
    --> b : ‖Rn k - Rn 10‖ ≤ ‖z‖ + ‖z + Rn 10 - Rn k‖
    rw [rr] at a; linarith only [a, b, h]) (dsq z)
  --> N : ∑ k ∈ Finset.range 10, Zc k * ((1 / ‖z + Rn 10 - Rn k‖) ^ 1 * (SS 1 2 (‖z‖ ^ 2) + SS 0 2 (‖z‖ ^ 2) / 2) + (1 / ‖z + Rn 10 - Rn k‖) ^ 3 * ((‖z‖ ^ 2 - rho k) * SS 0 2 (‖z‖ ^ 2) / 2)) ≤ vo (ix ‖z‖ / 40)
  have V : fn FF (z+Rn 10)+SS 1 2 (‖z‖^2)*vn (z+Rn 10) = -∑ k ∈ .range 11, Zc k*((1/‖z+Rn 10-Rn k‖)^1*(SS 1 2 (‖z‖^2)+SS 0 2 (‖z‖^2)/2)+(1/‖z+Rn 10-Rn k‖)^3*((‖z‖^2-rho k)*SS 0 2 (‖z‖^2)/2)) := by
    rw [fn, vn, Finset.mul_sum, ← Finset.sum_add_distrib, ← Finset.sum_neg_distrib]
    --> ⊢ ∑ x ∈ Finset.range 11, (-Zc x * fo (z + Rn 10 - Rn x) (FF (z + Rn 10)) + SS 1 2 (‖z‖ ^ 2) * (-Zc x * cu (z + Rn 10 - Rn x))) = ∑ x ∈ Finset.range 11, -(Zc x * ((1 / ‖z + Rn 10 - Rn x‖) ^ 1 * … + (1 / ‖z + Rn 10 - Rn x‖) ^ 3 * ((‖z‖ ^ 2 - rho x) * SS 0 2 (‖z‖ ^ 2) / 2)))
    refine Finset.sum_congr rfl fun k _ => ?_
    --> k : ℕ;  x✝ : k ∈ Finset.range 11
    --> ⊢ -Zc k * fo (z + Rn 10 - Rn k) (FF (z + Rn 10)) + SS 1 2 (‖z‖ ^ 2) * (-Zc k * cu (z + Rn 10 - Rn k)) = -(Zc k * ((1 / ‖z + Rn 10 - Rn k‖) ^ 1 * … + (1 / ‖z + Rn 10 - Rn k‖) ^ 3 * ((‖z‖ ^ 2 - rho k) * SS 0 2 (‖z‖ ^ 2) / 2)))
    have : ∑ l, (z+Rn 10-Rn k) l*FF (z+Rn 10) l = SS 0 2 (‖z‖^2)*(‖z+Rn 10-Rn k‖^2+‖z‖^2-rho k)/2 := by
      rw [dsq, FF, RS, R, nsq]; simp [Fin.sum_univ_three, rel, Rn]; ring
    rw [fo, this, cu]
    --> ⊢ -Zc k * (SS 0 2 (‖z‖ ^ 2) * (‖z + Rn 10 - Rn k‖ ^ 2 + ‖z‖ ^ 2 - rho k) / 2 * (1 / ‖z + Rn 10 - Rn k‖) ^ 3) + SS 1 2 (‖z‖ ^ 2) * (-Zc k * (1 / ‖z + Rn 10 - Rn k‖)) = …
    by_cases h : ‖z+Rn 10-Rn k‖ = 0
    --> h : ‖z + Rn 10 - Rn k‖ = 0
    · simp [h]
    --> h : ¬‖z + Rn 10 - Rn k‖ = 0
    field_simp; /-> ⊢ Zc k * (-(SS 0 2 (‖z‖ ^ 2) * …) + -(‖z + Rn 10 - Rn k‖ ^ 2 * 2 * SS 1 2 (‖z‖ ^ 2))) = -(Zc k * (‖z + Rn 10 - Rn k‖ ^ 2 * (2 * SS 1 2 (‖z‖ ^ 2) + SS 0 2 (‖z‖ ^ 2)) + SS 0 2 (‖z‖ ^ 2) * (‖z‖ ^ 2 - rho k))) -/ ring
  rw [Finset.sum_range_succ, add_sub_cancel_right, show Zc 10 = 8 by norm_num [Zc]] at V
  --> V : … = -(∑ x ∈ Finset.range 10, Zc x * ((1 / ‖z + Rn 10 - Rn x‖) ^ 1 * … + (1 / ‖z + Rn 10 - Rn x‖) ^ 3 * ((‖z‖ ^ 2 - rho x) * SS 0 2 (‖z‖ ^ 2) / 2)) + 8 * ((1 / ‖z‖) ^ 1 * (SS 1 2 (‖z‖ ^ 2) + SS 0 2 (‖z‖ ^ 2) / 2) + (1 / ‖z‖) ^ 3 * ((‖z‖ ^ 2 - rho 10) * SS 0 2 (‖z‖ ^ 2) / 2)))
  rw [n] at V N
  --> N : ∑ k ∈ Finset.range 10, Zc k * ((1 / ‖z + Rn 10 - Rn k‖) ^ 1 * (SS 1 2 (r ^ 2) + SS 0 2 (r ^ 2) / 2) + (1 / ‖z + Rn 10 - Rn k‖) ^ 3 * ((r ^ 2 - rho k) * SS 0 2 (r ^ 2) / 2)) ≤ vo (ix r / 40)
  --> V : fn FF (z + Rn 10) + SS 1 2 (r ^ 2) * vn (z + Rn 10) = -(∑ x ∈ Finset.range 10, Zc x * ((1 / ‖z + Rn 10 - Rn x‖) ^ 1 * (SS 1 2 (r ^ 2) + SS 0 2 (r ^ 2) / 2) + (1 / ‖z + Rn 10 - Rn x‖) ^ 3 * ((r ^ 2 - rho x) * SS 0 2 (r ^ 2) / 2)) + 8 * ((1 / r) ^ 1 * (SS 1 2 (r ^ 2) + SS 0 2 (r ^ 2) / 2) + (1 / r) ^ 3 * ((r ^ 2 - rho 10) * SS 0 2 (r ^ 2) / 2)))
  have P : -8*(SS 0 2 (r^2)+SS 1 2 (r^2)+0.0001)+r*(scr (ix r/40)+par 0-vo (ix r/40))-par 1*dv r ≤ r*pot (z+Rn 10) := by
    simp only [pot, RS, sc, R, n, V, ft, if_pos r5, cu, add_sub_cancel_right, ← dv_eq r0]
    --> ⊢ … - par 1 * (r * dV r) ≤ r * (-(∑ x ∈ Finset.range 10, Zc x * ((1 / ‖z + Rn 10 - Rn x‖) ^ 1 * (SS 1 2 (r ^ 2) + SS 0 2 (r ^ 2) / 2) + (1 / ‖z + Rn 10 - Rn x‖) ^ 3 * ((r ^ 2 - rho x) * SS 0 2 (r ^ 2) / 2)) + 8 * ((1 / r) ^ 1 * (SS 1 2 (r ^ 2) + SS 0 2 (r ^ 2) / 2) + (1 / r) ^ 3 * ((r ^ 2 - rho 10) * SS 0 2 (r ^ 2) / 2))) - 8e-4 * (1 / r) + scr (ix r / 40) + par 0 - par 1 * dV r)
    rw [show rho 10 = 0 by simp [rho, rel]]
    --> ⊢ … ≤ r * (-(… + 8 * (… + (1 / r) ^ 3 * ((r ^ 2 - 0) * SS 0 2 (r ^ 2) / 2))) - 8e-4 * (1 / r) + scr (ix r / 40) + par 0 - par 1 * dV r)
    grw [N]; apply le_of_eq; field_simp; /-> ⊢ r ^ 2 * (-(8 * …) + … - r * par 1 * dV r) * 2 = -(r ^ 3 * vo (ix r / 40) * 2 + 8 * (r ^ 2 * (SS 1 2 (r ^ 2) * 2 + SS 0 2 (r ^ 2)) + SS 0 2 (r ^ 2) * (r ^ 2 - 0))) - r ^ 2 * 2 * 8e-4 + r ^ 3 * scr (ix r / 40) * 2 + r ^ 3 * par 0 * 2 - r ^ 3 * par 1 * dV r * 2 -/ ring
  rw [one, kq_eq, d, RS, R, n, gs]
  --> ⊢ r ^ 2 * (… * ∑ k, (fderiv ℝ u z) (ee k) ^ 2 - …) + … + … ≤ r ^ 2 * (SS 0 2 (r ^ 2) * ∑ k, (fderiv ℝ u z) (ee k) ^ 2 - 6 * SS 0 1 (r ^ 2) * (r * (fderiv ℝ u z) (om w)) ^ 2 + (-15 * SS 0 1 (r ^ 2) + 12 * (r ^ 2 * SS 0 0 (r ^ 2)) - 3 * SS 1 1 (r ^ 2)) * u z * (r * (fderiv ℝ u z) (om w)) + (SS 1 2 (r ^ 2) / 2 + 25e-6) * ∑ k, (fderiv ℝ u z) (ee k) ^ 2 + pot (z + Rn 10) * u z ^ 2)
  linear_combination r*u z^2*P
lemma onebody {u : Space → ℝ} (t : Tst u) : 0 ≤ (∫ z, one z (fun k => fderiv ℝ u z (ee k)) (u z))+(∑ k ∈ .range 4, (∫ z, Ph k (z-Rn 10)*u z)^2)/(4*π) := by
  have e (k) := (integral_add_right_eq_self (μ := volume) (fun z => Ph k (z-Rn 10)*u z) (Rn 10)).symm
  --> e : ∀ (k : ℕ), ∫ (x : Space), Ph k (x - Rn 10) * u x = ∫ (x : Space), Ph k (x + Rn 10 - Rn 10) * u (x + Rn 10)
  rw [← integral_add_right_eq_self _ (Rn 10)]
  --> ⊢ 0 ≤ ∫ (x : Space), one (x + Rn 10) (fun k => (fderiv ℝ u (x + Rn 10)) (ee k)) (u (x + Rn 10)) ∂volume + …
  simpa only [e, fderiv_comp_add_right, add_sub_cancel_right] using onebody0 T (t.sh (Rn 10))
lemma pair3 {x y : Space} (n : x ≠ y) : ∑ k ∈ .range 12, (ft (f0 · k) (rr x)*ft (f0 · k) (rr y)+∑ l, (ft (f1 · k) (rr x)*(x-Rn 10) l)*(ft (f1 · k) (rr y)*(y-Rn 10) l)) ≤ KK x y := by
  wlog h : rr y ≤ rr x generalizing x y
  --> this : ∀ {x y : Space}, x ≠ y → rr y ≤ rr x → ∑ k ∈ Finset.range 12, (ft (fun x => f0 x k) (rr x) * ft (fun x => f0 x k) (rr y) + ∑ l, ft (fun x => f1 x k) (rr x) * (x - Rn 10).ofLp l * (ft (fun x => f1 x k) (rr y) * (y - Rn 10).ofLp l)) ≤ KK x y
  --> h : ¬rr y ≤ rr x
  · refine le_trans (by simp only [mul_comm, le_refl]) ((this n.symm (not_le.1 h).le).trans_eq ?_)
    --> ⊢ KK y x = KK x y
    simp [KK, fo, cu, norm_sub_rev y x, Fin.sum_univ_three]; ring
  --> h : rr y ≤ rr x
  have d := norm_sub_pos_iff.2 n
  --> d : 0 < ‖x - y‖
  have p := pairS T (s := rr y) (norm_nonneg _) h d (by simpa only [rr, sub_sub_sub_cancel_right] using norm_sub_norm_le (x-Rn 10) (y-Rn 10)) (by simpa only [rr, sub_sub_sub_cancel_right] using norm_sub_le (x-Rn 10) (y-Rn 10))
  --> p : ‖x - y‖ * (∑ k ∈ Finset.range 12, ft (fun x => f0 x k) (rr x) * ft (fun x => f0 x k) (rr y) + ((rr x ^ 2 + rr y ^ 2 - ‖x - y‖ ^ 2) * ∑ k ∈ Finset.range 12, ft (fun x => f1 x k) (rr x) * ft (fun x => f1 x k) (rr y)) / 2) ≤ SS 1 2 (rr x ^ 2) + SS 1 2 (rr y ^ 2) + 2e-4 + (SS 0 2 (rr x ^ 2) + SS 0 2 (rr y ^ 2)) / 2 + (SS 0 2 (rr x ^ 2) - SS 0 2 (rr y ^ 2)) * (rr x ^ 2 - rr y ^ 2) / 2 / ‖x - y‖ ^ 2
  refine le_of_mul_le_mul_left (le_trans (le_of_eq ?_) (p.trans_eq ?_)) d
  --> ⊢ ‖x - y‖ * … = ‖x - y‖ * (∑ k ∈ Finset.range 12, ft (fun x => f0 x k) (rr x) * ft (fun x => f0 x k) (rr y) + ((rr x ^ 2 + rr y ^ 2 - ‖x - y‖ ^ 2) * ∑ k ∈ Finset.range 12, ft (fun x => f1 x k) (rr x) * ft (fun x => f1 x k) (rr y)) / 2)
  · congr 1; rw [Finset.sum_add_distrib, Finset.mul_sum, Finset.sum_div]; congr 1
    --> ⊢ ∑ x_1 ∈ Finset.range 12, ∑ l, ft (fun x => f1 x x_1) (rr x) * (x - Rn 10).ofLp l * (ft (fun x => f1 x x_1) (rr y) * (y - Rn 10).ofLp l) = ∑ i ∈ Finset.range 12, (rr x ^ 2 + rr y ^ 2 - ‖x - y‖ ^ 2) * (ft (fun x => f1 x i) (rr x) * ft (fun x => f1 x i) (rr y)) / 2
    refine Finset.sum_congr rfl fun k _ => ?_
    --> k : ℕ;  x✝ : k ∈ Finset.range 12
    --> ⊢ ∑ l, ft (fun x => f1 x k) (rr x) * (x - Rn 10).ofLp l * (ft (fun x => f1 x k) (rr y) * (y - Rn 10).ofLp l) = (rr x ^ 2 + rr y ^ 2 - ‖x - y‖ ^ 2) * (ft (fun x => f1 x k) (rr x) * ft (fun x => f1 x k) (rr y)) / 2
    simp only [rr, nsq, Fin.sum_univ_three, PiLp.sub_apply]; ring
  --> ⊢ SS 1 2 (rr x ^ 2) + SS 1 2 (rr y ^ 2) + 2e-4 + (SS 0 2 (rr x ^ 2) + SS 0 2 (rr y ^ 2)) / 2 + (SS 0 2 (rr x ^ 2) - SS 0 2 (rr y ^ 2)) * (rr x ^ 2 - rr y ^ 2) / 2 / ‖x - y‖ ^ 2 = ‖x - y‖ * KK x y
  have : ∑ k, (x-y) k*(FF x-FF y) k = ((RS 0 2 x+RS 0 2 y)*‖x-y‖^2+(RS 0 2 x-RS 0 2 y)*(rr x^2-rr y^2))/2 := by
    simp [rr, nsq, Fin.sum_univ_three, FF]; ring
  simp only [KK, fo, this, cu, norm_sub_rev y x, RS]; field_simp; /-> ⊢ ((… + 2e-4) * 2 + …) * ‖x - y‖ ^ 2 + … = 2 * ‖x - y‖ ^ 2 * (SS 1 2 (rr x ^ 2) + 1e-4 + (SS 1 2 (rr y ^ 2) + 1e-4)) + ((SS 0 2 (rr x ^ 2) + SS 0 2 (rr y ^ 2)) * ‖x - y‖ ^ 2 + (SS 0 2 (rr x ^ 2) - SS 0 2 (rr y ^ 2)) * (rr x ^ 2 - rr y ^ 2)) -/ ring
lemma screen (x : X) (h : ∀ i j, i ≠ j → x i ≠ x j) : ∑ i, sc (x i)-∑ k ∈ .range 12, tv k^2/2 ≤ (∑ i, ∑ j, KK (x i) (x j))/2 := by
  let a (k i) := ft (f0 · k) (rr (x i))
  let b (k i l) := ft (f1 · k) (rr (x i))*(x i-Rn 10) l
  let m (k i j) := a k i*a k j+∑ l, b k i l*b k j l
  have p (i j) : ∑ k ∈ .range 12, m k i j ≤ KK (x i) (x j)+if i = j then 2*(∑ k ∈ .range 12, tv k*a k i-sc (x i)) else 0 := by
    split_ifs with e
    --> e : i = j
    --> ⊢ ∑ k ∈ Finset.range 12, m k i j ≤ KK (x i) (x j) + 2 * (∑ k ∈ Finset.range 12, tv k * a k i - sc (x i))
    · subst e
      --> ⊢ ∑ k ∈ Finset.range 12, m k i i ≤ KK (x i) (x i) + 2 * (∑ k ∈ Finset.range 12, tv k * a k i - sc (x i))
      rw [show KK (x i) (x i) = 0 by simp [KK, fo, cu], zero_add]
      --> ⊢ ∑ k ∈ Finset.range 12, m k i i ≤ 2 * (∑ k ∈ Finset.range 12, tv k * a k i - sc (x i))
      simp only [m, a, b, sc, ft]; split_ifs with g
      --> g : rr (x i) ≤ 5
      --> ⊢ ∑ x_1 ∈ Finset.range 12, (f0 (ix (rr (x i)) / 40) x_1 * f0 (ix (rr (x i)) / 40) x_1 + ∑ x_2, f1 (ix (rr (x i)) / 40) x_1 * (x i - Rn 10).ofLp x_2 * (f1 (ix (rr (x i)) / 40) x_1 * (x i - Rn 10).ofLp x_2)) ≤ 2 * (∑ x_1 ∈ Finset.range 12, tv x_1 * f0 (ix (rr (x i)) / 40) x_1 - scr (ix (rr (x i)) / 40))
      · rw [scr, ← Finset.sum_sub_distrib, Finset.mul_sum]
        --> ⊢ … ≤ ∑ i_1 ∈ Finset.range 12, 2 * (tv i_1 * f0 (ix (rr (x i)) / 40) i_1 - (tv i_1 * f0 (ix (rr (x i)) / 40) i_1 - f0 (ix (rr (x i)) / 40) i_1 ^ 2 / 2 - f1 (ix (rr (x i)) / 40) i_1 ^ 2 * cg (ix (rr (x i)) / 40 + 1) ^ 2 / 2))
        refine Finset.sum_le_sum fun k _ => ?_
        --> k : ℕ;  x✝ : k ∈ Finset.range 12
        --> ⊢ f0 (ix (rr (x i)) / 40) k * f0 (ix (rr (x i)) / 40) k + ∑ x_1, f1 (ix (rr (x i)) / 40) k * (x i - Rn 10).ofLp x_1 * (f1 (ix (rr (x i)) / 40) k * (x i - Rn 10).ofLp x_1) ≤ 2 * (tv k * f0 (ix (rr (x i)) / 40) k - (tv k * f0 (ix (rr (x i)) / 40) k - f0 (ix (rr (x i)) / 40) k ^ 2 / 2 - f1 (ix (rr (x i)) / 40) k ^ 2 * cg (ix (rr (x i)) / 40 + 1) ^ 2 / 2))
        have := (nsq _).ge.trans (pow_le_pow_left₀ (norm_nonneg _) (ccell T (r := rr (x i)) (norm_nonneg _) g).2.2.2 2)
        --> this : (x i - Rn 10).ofLp 0 ^ 2 + (x i - Rn 10).ofLp 1 ^ 2 + (x i - Rn 10).ofLp 2 ^ 2 ≤ cg (ix (rr (x i)) / 40 + 1) ^ 2
        rw [Fin.sum_univ_three]; /-> ⊢ … + (f1 (ix (rr (x i)) / 40) k * (x i - Rn 10).ofLp 0 * (f1 (ix (rr (x i)) / 40) k * (x i - Rn 10).ofLp 0) + f1 (ix (rr (x i)) / 40) k * (x i - Rn 10).ofLp 1 * (f1 (ix (rr (x i)) / 40) k * (x i - Rn 10).ofLp 1) + f1 (ix (rr (x i)) / 40) k * (x i - Rn 10).ofLp 2 * (f1 (ix (rr (x i)) / 40) k * (x i - Rn 10).ofLp 2)) ≤ … -/ linear_combination f1 (ix (rr (x i))/40) k^2*this
      --> g : ¬rr (x i) ≤ 5
      --> ⊢ ∑ x_1 ∈ Finset.range 12, (0 * 0 + ∑ x_2, 0 * (x i - Rn 10).ofLp x_2 * (0 * (x i - Rn 10).ofLp x_2)) ≤ 2 * (∑ x ∈ Finset.range 12, tv x * 0 - 0)
      · simp
    --> e : ¬i = j  ⊢ ∑ k ∈ Finset.range 12, m k i j ≤ KK (x i) (x j) + 0
    rw [add_zero]; /-> ⊢ ∑ k ∈ Finset.range 12, m k i j ≤ KK (x i) (x j) -/ exact pair3 T (h i j e)
  have q (k) : 2*(∑ i, tv k*a k i-tv k^2/2) ≤ ∑ i, ∑ j, m k i j := by
    simp only [m, Fin.sum_univ_three, Finset.sum_add_distrib, ← Finset.mul_sum, ← Finset.sum_mul]
    --> ⊢ 2 * (tv k * ∑ i, a k i - tv k ^ 2 / 2) ≤ (∑ i, a k i) * ∑ i, a k i + ((∑ i, b k i 0) * ∑ i, b k i 0 + (∑ i, b k i 1) * ∑ i, b k i 1 + (∑ i, b k i 2) * ∑ i, b k i 2)
    linarith only [sq_nonneg (∑ i, a k i-tv k), sq_nonneg (∑ i, b k i 0), sq_nonneg (∑ i, b k i 1), sq_nonneg (∑ i, b k i 2)]
  have p := Finset.sum_le_sum (s := .univ) fun i _ => Finset.sum_le_sum (s := .univ) fun j _ => p i j
  --> p : ∑ i, ∑ i_1, ∑ k ∈ Finset.range 12, m k i i_1 ≤ ∑ i, ∑ i_1, (KK (x i) (x i_1) + if i = i_1 then … else 0)
  have q := Finset.sum_le_sum (s := .range 12) fun k _ => q k
  --> q : ∑ i ∈ Finset.range 12, 2 * (∑ i_1, tv i * a i i_1 - tv i ^ 2 / 2) ≤ ∑ i ∈ Finset.range 12, ∑ i_1, ∑ j, m i i_1 j
  clear_value m a
  simp only [Finset.sum_add_distrib, Finset.sum_ite_eq, Finset.mem_univ, if_true, ← Finset.mul_sum, Finset.sum_sub_distrib, Finset.sum_comm (s := Finset.univ) (t := Finset.range 12)] at p q
  --> p : ∑ y ∈ Finset.range 12, ∑ x, ∑ x_1, m y x x_1 ≤ ∑ x_1, ∑ x_2, KK (x x_1) (x x_2) + 2 * (∑ x ∈ Finset.range 12, tv x * ∑ i, a x i - ∑ x_1, sc (x x_1))
  --> q : 2 * (∑ x ∈ Finset.range 12, tv x * ∑ i, a x i - ∑ x ∈ Finset.range 12, tv x ^ 2 / 2) ≤ …
  linarith only [p, q]
omit T in
lemma aene : ∀ᵐ x : X, ∀ i j, i ≠ j → x i ≠ x j := …  -- left out, as it's much like another proof
def Ge (f : X → ℝ) (c : ℝ) := Integrable f ∧ c ≤ ∫ x, f x
omit T in
lemma Ge.add {f g a b} (h : Ge f a) (k : Ge g b) : Ge (fun x => f x+g x) (a+b) := ⟨h.1.add k.1, by rw [integral_add h.1 k.1]; exact add_le_add h.2 k.2⟩
omit T in
lemma Ge.cm {f a} (h : Ge f a) (c : ℝ) (p : 0 ≤ c) : Ge (fun x => c*f x) (c*a) := ⟨h.1.const_mul c, by grw [integral_const_mul, h.2]⟩
omit T in
lemma Ge.sum {ι} (s : Finset ι) {f : ι → X → ℝ} {a : ι → ℝ} (h : ∀ i, Ge (f i) (a i)) : Ge (fun x => ∑ i ∈ s, f i x) (∑ i ∈ s, a i) := …  -- left out, as it's much like another proof
omit T in
lemma li_sp : LI fun x : X => ∑ i, dV (rr (x i)) := .sum fun i => li_dV.at (by fun_prop) i
lemma key {c} (P : Posi c) {δ : ℝ} (d0 : 0 < δ) : ∃ ε > 0, ∀ ψ, Tst ψ → Pauli 17 ψ → ∫ x, ψ x^2 = 1 → ∫ x, en c ψ x ≤ ε → par 1*∫ x, (∑ i, dV (rr (x i)))*ψ x^2 ≤ BB+3*δ := by
  obtain ⟨ε, ε0, V⟩ := virial (smF T) (smH T) (FFz T) (G := RS 1 2) (fun z => by
    --> z : Space  ⊢ HH z = ∑ k, dF FF k k z + RS 1 2 z
    obtain ⟨z, rfl⟩ := add_right_surjective (Rn 10) z
    --> ⊢ HH ((fun x => x + Rn 10) z) = ∑ k, dF FF k k ((fun x => x + Rn 10) z) + RS 1 2 ((fun x => x + Rn 10) z)
    have a := kq_eq z ![1,0,0] 0; have b := kq_eq z ![0,1,0] 0; have c := kq_eq z ![0,0,1] 0
    --> P : Posi c✝
    --> a : kq FF HH (z + Rn 10) ![1, 0, 0] 0 = SS 0 2 (‖z‖ ^ 2) * ∑ k, ![1, 0, 0] k ^ 2 - 6 * SS 0 1 (‖z‖ ^ 2) * (∑ k, z.ofLp k * ![1, 0, 0] k) ^ 2 + (-15 * SS 0 1 (‖z‖ ^ 2) + 12 * (‖z‖ ^ 2 * SS 0 0 (‖z‖ ^ 2)) - 3 * SS 1 1 (‖z‖ ^ 2)) * 0 * ∑ k, z.ofLp k * ![1, 0, 0] k
    --> b : kq FF HH (z + Rn 10) ![0, 1, 0] 0 = SS 0 2 (‖z‖ ^ 2) * ∑ k, ![0, 1, 0] k ^ 2 - 6 * SS 0 1 (‖z‖ ^ 2) * (∑ k, z.ofLp k * ![0, 1, 0] k) ^ 2 + (-15 * SS 0 1 (‖z‖ ^ 2) + 12 * (‖z‖ ^ 2 * SS 0 0 (‖z‖ ^ 2)) - 3 * SS 1 1 (‖z‖ ^ 2)) * 0 * ∑ k, z.ofLp k * ![0, 1, 0] k
    --> c : kq FF HH (z + Rn 10) ![0, 0, 1] 0 = SS 0 2 (‖z‖ ^ 2) * ∑ k, ![0, 0, 1] k ^ 2 - 6 * SS 0 1 (‖z‖ ^ 2) * (∑ k, z.ofLp k * ![0, 0, 1] k) ^ 2 + (-15 * SS 0 1 (‖z‖ ^ 2) + 12 * (‖z‖ ^ 2 * SS 0 0 (‖z‖ ^ 2)) - 3 * SS 1 1 (‖z‖ ^ 2)) * 0 * ∑ k, z.ofLp k * ![0, 0, 1] k
    simp [kq, Fin.sum_univ_three, HH, RS, rr] at a b c ⊢
    --> a : dF FF 0 0 (z + Rn 10) = SS 0 2 (‖z‖ ^ 2) - 6 * SS 0 1 (‖z‖ ^ 2) * z.ofLp 0 ^ 2
    --> b : dF FF 1 1 (z + Rn 10) = SS 0 2 (‖z‖ ^ 2) - 6 * SS 0 1 (‖z‖ ^ 2) * z.ofLp 1 ^ 2
    --> c : dF FF 2 2 (z + Rn 10) = SS 0 2 (‖z‖ ^ 2) - 6 * SS 0 1 (‖z‖ ^ 2) * z.ofLp 2 ^ 2
    --> ⊢ 3 * SS 0 2 (‖z‖ ^ 2) - 6 * (‖z‖ ^ 2 * SS 0 1 (‖z‖ ^ 2)) = dF FF 0 0 (z + Rn 10) + dF FF 1 1 (z + Rn 10) + dF FF 2 2 (z + Rn 10)
    rw [a, b, c, nsq]; ring) (RS_c _ _) P d0
  --> ε : ℝ;  ε0 : ε > 0
  --> V : ∀ (ψ : (Fin 34 → Space) → ℝ), Tst ψ → Pauli 17 ψ → ∫ (x : Fin 34 → Space), ψ x ^ 2 = 1 → ∫ (x : X), en c ψ x ≤ ε → ∫ (x : X), e1 FF HH (RS 1 2) c x (DD ψ x) (ψ x) ≤ 2 * δ
  refine ⟨min ε δ, by positivity, fun ψ t A n l => ?_⟩
  --> ψ : (Fin 34 → Space) → ℝ;  t : Tst ψ;  A : Pauli 17 ψ;  n : ∫ (x : Fin 34 → Space), ψ x ^ 2 = 1
  --> l : ∫ (x : X), en c ψ x ≤ min ε δ
  rw [le_min_iff] at l
  --> l : ∫ (x : X), en c ψ x ≤ ε ∧ ∫ (x : X), en c ψ x ≤ δ
  have V := V ψ t A n l.1
  --> V : ∫ (x : X), e1 FF HH (RS 1 2) c x (DD ψ x) (ψ x) ≤ 2 * δ
  have cd := t.cd
  --> cd : ∀ (i : Fin 34) (k : Fin 3), Continuous fun x => DD ψ x i k
  have ip (k) := (Ph_i T k).2.comp_sub_right (Rn 10)
  --> ip : ∀ (k : ℕ), Integrable (fun t => Ph k (t - Rn 10)) volume
  have g1 (i) : Ge (fun x => one (x i) (DD ψ x i) (ψ x)) (-((∑ k ∈ .range 4, ∫ y, ov (fun z => Ph k (z-Rn 10)) ψ i y^2)/(4*π))) := by
    have I : Integrable fun x => one (x i) (DD ψ x i) (ψ x) := ((t.kq (smF T) (smH T) i).fun_add (t.i (Continuous.li (by fun_prop)) (by simp +contextual [DD]))).fun_add (t.w ((li_pot T).at (by have := (smF T).fm; unfold pot vn; fun_prop) i))
    have J (k) (_ : k ∈ Finset.range 4) := (ov2 (ip k) t i).integrable_sq
    --> J : ∀ k ∈ Finset.range 4, Integrable (fun x => ov (fun t => Ph k (t - Rn 10)) ψ i x ^ 2) volume
    refine ⟨I, ?_⟩
    --> ⊢ -… ≤ ∫ (x : X), (fun x => one (x i) (DD ψ x i) (ψ x)) x
    rw [neg_le_iff_add_nonneg, sle I i, ← integral_finset_sum _ J, ← integral_div, ← integral_add (slc I i).1.integral_prod_right ((integrable_finset_sum _ J).div_const _)]
    --> ⊢ 0 ≤ ∫ (a : Y), (∫ (x : Space), one (ins i (x, a).1 (x, a).2 i) (DD ψ (ins i (x, a).1 (x, a).2) i) (ψ (ins i (x, a).1 (x, a).2))) + (∑ i_1 ∈ Finset.range 4, ov (fun t => Ph i_1 (t - Rn 10)) ψ i a ^ 2) / (4 * π)
    exact inn fun y => by simpa only [t.sd, ins_i, ov] using onebody T (t.sl i y)
  have g2 (i) : Ge (fun x => (RS 1 2 (x i)+0.0001)*rest c ψ i x) 0 := ⟨t.rg c i (G := fun z => RS 1 2 z+0.0001) (by fun_prop), removal P t A i (by fun_prop) (Gpos T)⟩
  have g3 (i k) : Ge (fun x => 1/104*∑ l, DD ψ x i l^2+(1/(4*(1/104))-cu (x i-Rn k))*ψ x^2) 0 := by
    refine (and_iff_left_of_imp fun I => ?_).2 (Integrable.fun_add (t.i (Continuous.li (by fun_prop)) (by simp +contextual [DD])) (t.w ((LI.k _).sub (FB.en i _).1)))
    --> I : Integrable (fun x => 1 / 104 * ∑ l, DD ψ x i l ^ 2 + (1 / (4 * (1 / 104)) - cu (x i - Rn k)) * ψ x ^ 2) volume
    --> ⊢ 0 ≤ ∫ (x : X), (fun x => 1 / 104 * ∑ l, DD ψ x i l ^ 2 + (1 / (4 * (1 / 104)) - cu (x i - Rn k)) * ψ x ^ 2) x
    rw [sle I i]; /-> ⊢ 0 ≤ ∫ (y : Y) (z : Space), 1 / 104 * ∑ l, DD ψ (ins i z y) i l ^ 2 + (1 / (4 * (1 / 104)) - cu (ins i z y i - Rn k)) * ψ (ins i z y) ^ 2 -/ exact inn fun y => by simpa only [gs, t.sd, ins_i] using hardy (t.sl i y) (e := 1/104) (by norm_num) (Rn k)
  have g := Ge.sum .univ fun i => ((g1 i).add (g2 i)).add ((Ge.sum (.range 10) fun k => (g3 i k).cm _ (Z0 k)).cm 0.0001 (by norm_num))
  --> g : Ge (fun x => ∑ i, (one (x i) (DD ψ x i) (ψ x) + (RS 1 2 (x i) + 1e-4) * rest c ψ i x + 1e-4 * ∑ i_1 ∈ Finset.range 10, Zc i_1 * (1 / 104 * ∑ l, DD ψ x i l ^ 2 + (1 / (4 * (1 / 104)) - cu (x i - Rn i_1)) * ψ x ^ 2))) (∑ i, (-((∑ k ∈ Finset.range 4, ∫ (y : Y), ov (fun z => Ph k (z - Rn 10)) ψ i y ^ 2) / (4 * π)) + 0 + 1e-4 * ∑ i ∈ Finset.range 10, Zc i * 0))
  have i1 := t.e1 (smF T) (smH T) (FFz T) (RS_c 1 2) c
  --> i1 : Integrable (fun x => e1 FF HH (RS 1 2) c x (DD ψ x) (ψ x)) volume
  have i2 := (t.e c).const_mul 0.0034
  --> i2 : Integrable (fun x => 34e-4 * en c ψ x) volume
  have i3 := t.n.const_mul (34*(par 0+0.0676)+∑ k ∈ .range 12, tv k^2/2)
  --> i3 : Integrable (fun x => (34 * (par 0 + 676e-4) + ∑ k ∈ Finset.range 12, tv k ^ 2 / 2) * ψ x ^ 2) volume
  have i4 := (t.w li_sp).const_mul (par 1)
  --> i4 : Integrable (fun x => par 1 * ((∑ i, dV (rr (x i))) * ψ x ^ 2)) volume
  have M := integral_mono_ae (g.1.fun_add i4) ((i1.fun_add i2).fun_add i3) (aene.mono fun x hx => by
    --> x : X;  hx : ∀ (i j : Fin 34), i ≠ j → x i ≠ x j
    --> ⊢ (fun i => ∑ i_1, (one (i i_1) (DD ψ i i_1) (ψ i) + (RS 1 2 (i i_1) + 1e-4) * rest c ψ i_1 i + 1e-4 * ∑ i_2 ∈ Finset.range 10, Zc i_2 * (1 / 104 * ∑ l, DD ψ i i_1 l ^ 2 + (1 / (4 * (1 / 104)) - cu (i i_1 - Rn i_2)) * ψ i ^ 2)) + par 1 * ((∑ i_1, dV (rr (i i_1))) * ψ i ^ 2)) x ≤ (fun i => e1 FF HH (RS 1 2) c i (DD ψ i) (ψ i) + 34e-4 * en c ψ i + (34 * (par 0 + 676e-4) + ∑ k ∈ Finset.range 12, tv k ^ 2 / 2) * ψ i ^ 2) x
    have s := screen T x hx
    --> s : ∑ i, sc (x i) - ∑ k ∈ Finset.range 12, tv k ^ 2 / 2 ≤ (∑ i, ∑ j, KK (x i) (x j)) / 2
    simp only [KK, Finset.sum_add_distrib] at s
    --> s : … ≤ (∑ x_1, ∑ x_2, (RS 1 2 (x x_1) + 1e-4) * cu (x x_1 - x x_2) + ∑ x_1, ∑ x_2, (RS 1 2 (x x_2) + 1e-4) * cu (x x_2 - x x_1) + ∑ x_1, ∑ x_2, fo (x x_1 - x x_2) (FF (x x_1) - FF (x x_2))) / 2
    rw [Finset.sum_comm (f := fun i j => (RS 1 2 (x j)+0.0001)*cu (x j-x i))] at s
    --> s : … ≤ (… + ∑ y, ∑ x_1, (RS 1 2 (x y) + 1e-4) * cu (x y - x x_1) + …) / 2
    simp only [← Finset.mul_sum] at s
    --> s : … ≤ (∑ x_1, (RS 1 2 (x x_1) + 1e-4) * ∑ i, cu (x x_1 - x i) + ∑ x_1, (RS 1 2 (x x_1) + 1e-4) * ∑ i, cu (x x_1 - x i) + …) / 2
    have z : ∑ k ∈ .range 10, Zc k = 26 := by norm_num [Finset.sum_range_succ, Zc]
    dsimp only
    --> ⊢ ∑ i, (one (x i) (DD ψ x i) (ψ x) + (RS 1 2 (x i) + 1e-4) * rest c ψ i x + 1e-4 * ∑ i_1 ∈ Finset.range 10, Zc i_1 * (1 / 104 * ∑ l, DD ψ x i l ^ 2 + (1 / (4 * (1 / 104)) - cu (x i - Rn i_1)) * ψ x ^ 2)) + par 1 * ((∑ i, dV (rr (x i))) * ψ x ^ 2) ≤ e1 FF HH (RS 1 2) c x (DD ψ x) (ψ x) + 34e-4 * en c ψ x + … * ψ x ^ 2
    rw [Finset.sum_congr rfl (g := fun i => RS 1 2 (x i)*en c ψ x+kq FF HH (x i) (DD ψ x i) (ψ x)+(fn FF (x i)+sc (x i)-par 1*dV (rr (x i))-(RS 1 2 (x i)+0.0001)*∑ j, cu (x i-x j))*ψ x^2+(0.0001*en c ψ x+(par 0+0.0676)*ψ x^2))]
    --> ⊢ ∑ i, (RS 1 2 (x i) * en c ψ x + kq FF HH (x i) (DD ψ x i) (ψ x) + (fn FF (x i) + sc (x i) - par 1 * dV (rr (x i)) - (RS 1 2 (x i) + 1e-4) * ∑ j, cu (x i - x j)) * ψ x ^ 2 + (1e-4 * en c ψ x + (par 0 + 676e-4) * ψ x ^ 2)) + … ≤ …
    · simp only [e1, Wp, show e0 c x (DD ψ x) (ψ x) = en c ψ x from rfl, Finset.sum_add_distrib, Finset.sum_sub_distrib, ← Finset.sum_mul, ← Finset.mul_sum, Finset.sum_const, Finset.card_univ, Fintype.card_fin, nsmul_eq_mul, Nat.cast_ofNat]
      linear_combination ψ x^2*s
    intro i _
    --> i : Fin 34;  a✝ : i ∈ Finset.univ
    --> ⊢ … + … = RS 1 2 (x i) * en c ψ x + kq FF HH (x i) (DD ψ x i) (ψ x) + (fn FF (x i) + sc (x i) - par 1 * dV (rr (x i)) - (RS 1 2 (x i) + 1e-4) * ∑ j, cu (x i - x j)) * ψ x ^ 2 + (1e-4 * en c ψ x + (par 0 + 676e-4) * ψ x ^ 2)
    simp only [one, pot, en_rest, vn, Finset.sum_range_succ, Finset.sum_range_zero]
    norm_num [Zc]; ring)
  --> M : ∫ (x : X), ∑ i, (one (x i) (DD ψ x i) (ψ x) + (RS 1 2 (x i) + 1e-4) * rest c ψ i x + 1e-4 * ∑ i_1 ∈ Finset.range 10, Zc i_1 * (1 / 104 * ∑ l, DD ψ x i l ^ 2 + (1 / (4 * (1 / 104)) - cu (x i - Rn i_1)) * ψ x ^ 2)) + par 1 * ((∑ i, dV (rr (x i))) * ψ x ^ 2) ≤ ∫ (x : X), e1 FF HH (RS 1 2) c x (DD ψ x) (ψ x) + 34e-4 * en c ψ x + (34 * (par 0 + 676e-4) + ∑ k ∈ Finset.range 12, tv k ^ 2 / 2) * ψ x ^ 2
  rw [integral_add g.1 i4, integral_add (i1.fun_add i2) i3, integral_add i1 i2] at M
  --> M : (∫ (a : X), ∑ i, (one (a i) (DD ψ a i) (ψ a) + (RS 1 2 (a i) + 1e-4) * rest c ψ i a + 1e-4 * ∑ i_1 ∈ Finset.range 10, Zc i_1 * (1 / 104 * ∑ l, DD ψ a i l ^ 2 + (1 / (4 * (1 / 104)) - cu (a i - Rn i_1)) * ψ a ^ 2))) + ∫ (a : X), par 1 * ((∑ i, dV (rr (a i))) * ψ a ^ 2) ≤ ((∫ (a : X), e1 FF HH (RS 1 2) c a (DD ψ a) (ψ a)) + ∫ (a : X), 34e-4 * en c ψ a) + ∫ (a : X), … * ψ a ^ 2
  simp only [integral_const_mul, n] at M
  --> M : … + par 1 * ∫ (a : X), (∑ i, dV (rr (a i))) * ψ a ^ 2 ≤ (… + 34e-4 * ∫ (a : X), en c ψ a) + … * 1
  have g := g.2
  --> g : ∑ i, … ≤ ∫ (x : X), (fun x => ∑ i, (one (x i) (DD ψ x i) (ψ x) + (RS 1 2 (x i) + 1e-4) * rest c ψ i x + 1e-4 * ∑ i_1 ∈ Finset.range 10, Zc i_1 * (1 / 104 * ∑ l, DD ψ x i l ^ 2 + (1 / (4 * (1 / 104)) - cu (x i - Rn i_1)) * ψ x ^ 2))) x
  simp only [mul_zero, Finset.sum_const_zero, add_zero, Finset.sum_neg_distrib] at g
  --> g : -∑ x, (∑ k ∈ Finset.range 4, ∫ (y : Y), ov (fun z => Ph k (z - Rn 10)) ψ x y ^ 2) / (4 * π) ≤ ∫ (x : X), …
  have Q : ∑ i, (∑ k ∈ .range 4, ∫ y, ov (fun z => Ph k (z-Rn 10)) ψ i y^2)/(4*π) ≤ 2*∑ k ∈ .range 4, nrm k := by
    rw [← Finset.sum_div, Finset.sum_comm, Finset.sum_div, Finset.mul_sum]
    --> ⊢ ∑ i ∈ Finset.range 4, (∑ x, ∫ (y : Y), ov (fun z => Ph i (z - Rn 10)) ψ x y ^ 2) / (4 * π) ≤ ∑ i ∈ Finset.range 4, 2 * nrm i
    refine Finset.sum_le_sum fun k hk => ?_
    --> k : ℕ;  hk : k ∈ Finset.range 4
    --> ⊢ (∑ x, ∫ (y : Y), ov (fun z => Ph k (z - Rn 10)) ψ x y ^ 2) / (4 * π) ≤ 2 * nrm k
    have := T.2.2.2.2.2.2.2.2.2.1.2 k (Finset.mem_range.1 hk)
    --> this : 0 < nrm k
    grw [pauli (ip k) (by simpa only [sq] using (Ph_m T k (Ph_i T k).1).comp_sub_right (Rn 10)) t A n (N := 4*π*nrm k) (by positivity) ((integral_sub_right_eq_self (fun z => Ph k z^2) _).trans_le (Ph_n T k))]
    --> ⊢ 2 * (4 * π * nrm k) / (4 * π) ≤ 2 * nrm k
    apply le_of_eq; /-> ⊢ 2 * (4 * π * nrm k) / (4 * π) = 2 * nrm k -/ field_simp
  unfold BB; /-> ⊢ … ≤ 34 * (par 0 + 676e-4) + ∑ k ∈ Finset.range 12, tv k ^ 2 / 2 + 2 * ∑ k ∈ Finset.range 4, nrm k + 3 * δ -/ linarith only [M, g, Q, V, l.2, d0]
end
lemma coul (x : X) : coulomb nuclei x = Vp x := by
  have a (z : Space) : (nuclei.map fun n => n.1/‖z-n.2‖).sum = -vn z := by
    norm_num [nuclei, vn, Finset.sum_range_succ, Zc, Rn, nx, ny, nz, cu]; ring
  have b (i j) : cu (x i-x j) = (if j < i then cu (x i-x j) else 0)+(if i < j then cu (x j-x i) else 0) := by
    rcases lt_trichotomy i j with h | h | h
    --> h : i < j
    · simp [h, h.not_gt, cu, norm_sub_rev]
    --> h : i = j
    · simp [h, cu]
    --> h : j < i
    · simp [h, h.not_gt]
  have c := Fintype.sum_congr _ _ fun i => Fintype.sum_congr _ _ (b i)
  --> c : ∑ a, ∑ a_1, cu (x a - x a_1) = ∑ a, ∑ a_1, ((if a_1 < a then cu (x a - x a_1) else 0) + if a < a_1 then cu (x a_1 - x a) else 0)
  simp only [Finset.sum_add_distrib] at c
  --> c : ∑ a, ∑ a_1, cu (x a - x a_1) = (∑ x_1, ∑ x_2, if x_2 < x_1 then cu (x x_1 - x x_2) else 0) + ∑ x_1, ∑ x_2, if x_1 < x_2 then cu (x x_2 - x x_1) else 0
  rw [Finset.sum_comm (f := fun i j => if i < j then cu (x j-x i) else 0)] at c
  --> c : ∑ a, ∑ a_1, cu (x a - x a_1) = … + ∑ y, ∑ x_1, if x_1 < y then cu (x y - x x_1) else 0
  simp only [← Finset.sum_filter, Finset.filter_gt_eq_Iio] at c
  --> c : ∑ a, ∑ a_1, cu (x a - x a_1) = ∑ x_1, ∑ x_2 < x_1, cu (x x_1 - x x_2) + ∑ x_1, ∑ x_2 < x_1, cu (x x_1 - x x_2)
  simp only [coulomb, Vp, a, sub_neg_eq_add, Finset.sum_add_distrib, ← Finset.mul_sum, c]
  --> ⊢ ∑ x_1, ∑ j < x_1, 1 / ‖x x_1 - x j‖ + ∑ x_1, vn (x x_1) = 1 / 2 * (∑ x_1, ∑ x_2 < x_1, cu (x x_1 - x x_2) + ∑ x_1, ∑ x_2 < x_1, cu (x x_1 - x x_2)) + ∑ x_1, vn (x x_1)
  simp only [cu]; /-> ⊢ … = 1 / 2 * (∑ x_1, ∑ j < x_1, 1 / ‖x x_1 - x j‖ + ∑ x_1, ∑ j < x_1, 1 / ‖x x_1 - x j‖) + ∑ x_1, vn (x x_1) -/ ring
theorem bounds (T : Facts) : 0 ≤ quantity ∧ quantity ≤ max 0 (BB/par 1) := by
  unfold quantity
  --> ⊢ 0 ≤ ((molecule 34 17 nuclei).perturb (spreadCharge 8 !₂[-0.901, 0.94, 0] 571e-7)).groundEnergy - (molecule 34 17 nuclei).groundEnergy ∧ ((molecule 34 17 nuclei).perturb (spreadCharge 8 !₂[-0.901, 0.94, 0] 571e-7)).groundEnergy - (molecule 34 17 nuclei).groundEnergy ≤ max 0 (BB / par 1)
  set M := molecule 34 17 nuclei
  --> ⊢ 0 ≤ (M.perturb …).groundEnergy - M.groundEnergy ∧ (M.perturb …).groundEnergy - M.groundEnergy ≤ max 0 (BB / par 1)
  set N := M.perturb _
  --> ⊢ 0 ≤ N.groundEnergy - M.groundEnergy ∧ N.groundEnergy - M.groundEnergy ≤ max 0 (BB / par 1)
  have st : N.IsState = M.IsState := rfl
  rcases ({ψ | M.IsState ψ}).eq_empty_or_nonempty with h | ne
  --> h : {ψ | M.IsState ψ} = ∅
  · simp [Particles.groundEnergy, st, h]
  --> ne : {ψ | M.IsState ψ}.Nonempty
  have pe (ψ x) : kinetic M.mass ψ x+M.potential x*ψ x^2 = en (nuclearRepulsion nuclei) ψ x := by
    simp only [M, molecule, kinetic, coul, en, kin, DD, ee, mul_one, Finset.sum_div]
  have me {ψ} (t : Tst ψ) (E) : ∫ x, en (nuclearRepulsion nuclei-E) ψ x = M.energy ψ-E*∫ x, ψ x^2 := by
    simp only [Particles.energy, pe]
    --> ⊢ … = (∫ (x : Fin 34 → Space), en (nuclearRepulsion nuclei) ψ x) - E * ∫ (x : X), ψ x ^ 2
    rw [← integral_const_mul, ← integral_sub (t.e _) (t.n.const_mul _)]; congr 1; funext x; unfold en; /-> x : X  ⊢ kin ψ x / 2 + (Vp x + (nuclearRepulsion nuclei - E)) * ψ x ^ 2 = kin ψ x / 2 + (Vp x + nuclearRepulsion nuclei) * ψ x ^ 2 - E * ψ x ^ 2 -/ ring
  have nE {ψ} (s : M.IsState ψ) : N.energy ψ = M.energy ψ+∫ x, (∑ i, dV (rr (x i)))*ψ x^2 := by
    have t : Tst ψ := ⟨s.1, s.2.1⟩
    simp only [Particles.energy, pe]
    --> ⊢ ∫ (x : Fin 34 → Space), kinetic N.mass ψ x + N.potential x * ψ x ^ 2 = (∫ (x : Fin 34 → Space), en (nuclearRepulsion nuclei) ψ x) + …
    rw [← integral_add (t.e _) (t.w li_sp)]; congr 1; funext x
    --> x : Fin 34 → Space  ⊢ … = en (nuclearRepulsion nuclei) ψ x + (∑ i, dV (rr (x i))) * ψ x ^ 2
    have : Rn 10 = !₂[-0.901, 0.94, 0] := by norm_num [Rn, nx, ny, nz]
    simp only [← pe, N, Particles.perturb, spreadCharge, dV, rr, this]; ring
  have le {ψ} (s : M.IsState ψ) : M.energy ψ ≤ N.energy ψ := by
    rw [nE s]; refine le_add_of_nonneg_right (integral_nonneg_of_ae ?_)
    --> ⊢ 0 ≤ᵐ[volume] fun x => (∑ i, dV (rr (x i))) * ψ x ^ 2
    filter_upwards [ae_all_iff.2 fun i => Measure.ae_eval_ne (fun _ : Fin 34 => (volume : Measure Space)) i (Rn 10)] with x hx
    --> x : Fin 34 → Space;  hx : ∀ (i : Fin 34), x i ≠ Rn 10  ⊢ 0 x ≤ (∑ i, dV (rr (x i))) * ψ x ^ 2
    refine mul_nonneg (Finset.sum_nonneg fun i _ => ?_) (sq_nonneg _)
    --> i : Fin 34;  x✝ : i ∈ Finset.univ  ⊢ 0 ≤ dV (rr (x i))
    have p : 0 < rr (x i) := norm_sub_pos_iff.2 (hx i)
    refine nonneg_of_mul_nonneg_right ?_ p
    --> ⊢ 0 ≤ rr (x i) * dV (rr (x i))
    rw [dv_eq p]; refine le_trans ?_ (dv_m p.le (le_max_left _ 0.0000571))
    --> ⊢ 0 ≤ dv (max (rr (x i)) 571e-7)
    rw [dv, min_eq_right (by rw [one_le_div (by norm_num)]; simp)]; /-> ⊢ 0 ≤ 8 - 12 * 1 + 4 * 1 ^ 3 -/ norm_num
  have bd : BddBelow (M.energy '' {ψ | M.IsState ψ}) := by
    obtain ⟨C, h⟩ := (FB.V.add (.k (nuclearRepulsion nuclei))).2 (1/2) (by norm_num)
    --> C : ℝ
    --> h : ∀ (ψ : X → ℝ), Tst ψ → ∫ (x : X), ψ x ^ 2 = 1 → |∫ (x : X), (fun x => Vp x + nuclearRepulsion nuclei) x * ψ x ^ 2| ≤ (1 / 2 * ∫ (x : X), kin ψ x) + C
    refine ⟨-C, ?_⟩; rintro _ ⟨ψ, s, rfl⟩
    --> ψ : (Fin 34 → Space) → ℝ;  s : ψ ∈ {ψ | M.IsState ψ}  ⊢ -C ≤ M.energy ψ
    have t : Tst ψ := ⟨s.1, s.2.1⟩
    simp only [Particles.energy, pe, en]
    --> ⊢ -C ≤ ∫ (x : Fin 34 → Space), kin ψ x / 2 + (Vp x + nuclearRepulsion nuclei) * ψ x ^ 2
    rw [integral_add (t.k.div_const 2) (t.w (FB.V.1.add (.k _))), integral_div]
    --> ⊢ -C ≤ (∫ (a : X), kin ψ a) / 2 + ∫ (a : X), (Vp a + nuclearRepulsion nuclei) * ψ a ^ 2
    linarith only [(abs_le.1 (h ψ t s.2.2.2)).1]
  have lo {ψ} (s : M.IsState ψ) : M.groundEnergy ≤ M.energy ψ := csInf_le bd ⟨ψ, s, rfl⟩
  have lb : M.groundEnergy ∈ lowerBounds (N.energy '' {ψ | N.IsState ψ}) := by
    rintro _ ⟨ψ, s, rfl⟩; /-> ψ : (Fin 34 → Space) → ℝ;  s : ψ ∈ {ψ | N.IsState ψ}  ⊢ M.groundEnergy ≤ N.energy ψ -/ exact (lo s).trans (le s)
  refine ⟨sub_nonneg.2 (le_csInf (ne.image _) lb), le_max_of_le_right (le_of_forall_pos_le_add fun δ d0 => ?_)⟩
  --> δ : ℝ;  d0 : 0 < δ  ⊢ N.groundEnergy - M.groundEnergy ≤ BB / par 1 + δ
  have P : Posi (nuclearRepulsion nuclei-M.groundEnergy) := fun ψ t A => by
    --> ψ : X → ℝ;  t : Tst ψ;  A : Pauli 17 ψ
    --> ⊢ 0 ≤ ∫ (x : X), en (nuclearRepulsion nuclei - M.groundEnergy) ψ x
    by_cases z : ψ = 0
    --> z : ψ = 0
    · simp [z, en, kin, DD]
    --> z : ¬ψ = 0
    obtain ⟨x, hx⟩ := Function.ne_iff.1 z
    --> x : X;  hx : ψ x ≠ 0 x
    have p : 0 < ∫ x, ψ x^2 := integral_pos_of_integrable_nonneg_nonzero (x := x) (t.c.pow 2) t.n (fun _ => sq_nonneg _) (pow_ne_zero _ hx)
    obtain ⟨a, ha⟩ : ∃ a : ℝ, a^2 = (∫ x, ψ x^2)⁻¹ := ⟨_, sq_sqrt (by positivity)⟩
    have u : Tst fun x => a*ψ x := ⟨contDiff_const.mul t.1, t.2.mul_left⟩
    have n : ∫ x, (a*ψ x)^2 = 1 := by simp only [mul_pow, integral_const_mul, ha, inv_mul_cancel₀ p.ne']
    have l := lo ⟨u.1, u.2, fun i j n e x => by simp only [A i j n e, mul_neg], n⟩
    --> l : M.groundEnergy ≤ M.energy fun x => a * ψ x
    have m := me u M.groundEnergy
    --> m : ∫ (x : X), en (nuclearRepulsion nuclei - M.groundEnergy) (fun x => a * ψ x) x = (M.energy fun x => a * ψ x) - M.groundEnergy * ∫ (x : X), (a * ψ x) ^ 2
    have e (c x) : en c (fun x => a*ψ x) x = a^2*en c ψ x := by simpa [sw_a] using sw_en t 0 0 x c a
    simp only [n, e, integral_const_mul, ha] at m
    --> m : (∫ (x : X), ψ x ^ 2)⁻¹ * ∫ (a : X), en … ψ a = (M.energy fun x => a * ψ x) - M.groundEnergy * 1
    exact nonneg_of_mul_nonneg_right (by linarith only [m, l]) (inv_pos.2 p)
  have k0 := T.2.2.2.2.2.2.2.1.1
  --> k0 : 0 < par 1
  obtain ⟨ε, ε0, K⟩ := key T P (δ := par 1*δ/6) (by positivity)
  --> ε : ℝ;  ε0 : ε > 0
  --> K : ∀ (ψ : (Fin 34 → Space) → ℝ), Tst ψ → Pauli 17 ψ → ∫ (x : Fin 34 → Space), ψ x ^ 2 = 1 → ∫ (x : X), en (nuclearRepulsion nuclei - M.groundEnergy) ψ x ≤ ε → par 1 * ∫ (x : Fin 34 → Space), (∑ i, dV (rr (x i))) * ψ x ^ 2 ≤ BB + 3 * (par 1 * δ / 6)
  obtain ⟨_, ⟨ψ, s, rfl⟩, l⟩ := exists_lt_of_csInf_lt (ne.image M.energy) (lt_add_of_pos_right M.groundEnergy (lt_min ε0 (half_pos d0)))
  --> ψ : (Fin 34 → Space) → ℝ;  s : ψ ∈ {ψ | M.IsState ψ};  l : M.energy ψ < M.groundEnergy + min ε (δ / 2)
  have K := K ψ ⟨s.1, s.2.1⟩ s.2.2.1 s.2.2.2 (by rw [me ⟨s.1, s.2.1⟩, s.2.2.2]; /-> ⊢ M.energy ψ - M.groundEnergy * 1 ≤ ε -/ linarith only [l, min_le_left ε (δ/2)])
  --> K : par 1 * ∫ (x : Fin 34 → Space), (∑ i, dV (rr (x i))) * ψ x ^ 2 ≤ BB + 3 * (par 1 * δ / 6)
  have u : N.groundEnergy ≤ N.energy ψ := csInf_le ⟨_, lb⟩ ⟨ψ, s, rfl⟩
  rw [show BB+3*(par 1*δ/6) = par 1*(BB/par 1+δ/2) by field_simp; ring] at K
  --> K : par 1 * ∫ (x : Fin 34 → Space), (∑ i, dV (rr (x i))) * ψ x ^ 2 ≤ par 1 * (BB / par 1 + δ / 2)
  linarith only [le_of_mul_le_mul_left K k0, u, nE s, l, min_le_right ε (δ/2)]
end
theorem main : Facts → Claim (0.0) ∧ ¬Claim (0.00001696446) := by
  intro T
  --> T : Facts
  obtain ⟨a, b⟩ := bounds T
  --> a : 0 ≤ quantity;  b : quantity ≤ max 0 (BB / Numerics.par 1)
  exact ⟨le_trans (by norm_num) a, not_le.2 (b.trans_lt (max_lt (by norm_num) T.2.2.2.2.2.2.2.1.2))⟩
```
